# The superfluid fraction in an optical lattice: bounds proved in Lean

## Problem

I want a rigorous lower bound on the superfluid fraction of a two-dimensional Bose condensate that flows through a square array of barriers, at zero temperature and in Gross–Pitaevskii theory. The condensate's wavefunction ψ has period 1 in x and y, and minimises ∫ (|∇ψ|²/2 + 80 sin²(πx) sin²(πy) ψ² + (20/2) ψ⁴) with ∫ψ² = 1, where the integrals are over one cell. The superfluid fraction is the energy of a slow flow along x, relative to that in a uniform condensate: the minimum of ∫ ψ² |∇(x + θ)|² over periodic functions θ. It is below 1 although every atom is in the condensate, as in a supersolid. The known value, from my own plane-wave calculation, is 0.853758395.

## Result

The exact value is 0.853758394974910357957243253719281783693642915353374142228243071645950426798971… The proved lower and upper bounds agree to 2452 decimal places. The bounds differ by 2.7e-2453 of the upper one. The known value quoted above is only approximate.

## The claim in Lean 4

```lean
import Mathlib

open MeasureTheory

/-- The height of the barriers, which are wells if it is negative. -/
noncomputable def height : ℝ := 80

/-- The strength of the atoms' repulsion, times the number of atoms in a cell. -/
noncomputable def coupling : ℝ := 20

abbrev Plane := Fin 2 → ℝ

/-- The unit cell. -/
def cell : Set Plane := Set.Icc 0 1

/-- `f` is smooth, and has period 1 along both axes. -/
def IsPeriodic (f : Plane → ℝ) : Prop :=
  ContDiff ℝ (⊤ : ℕ∞) f ∧ ∀ r k, f (r + Pi.single k 1) = f r

/-- The square of the gradient of `f` at `r`. -/
noncomputable def gradientSquared (f : Plane → ℝ) (r : Plane) : ℝ :=
  ∑ k, fderiv ℝ f r (Pi.single k 1) ^ 2

noncomputable def potential (r : Plane) : ℝ :=
  height * Real.sin (Real.pi * r 0) ^ 2 * Real.sin (Real.pi * r 1) ^ 2

/-- The Gross–Pitaevskii energy per atom. -/
noncomputable def energy (ψ : Plane → ℝ) : ℝ :=
  ∫ r in cell, (gradientSquared ψ r / 2 + potential r * ψ r ^ 2 + coupling / 2 * ψ r ^ 4)

/-- `ψ` is a normalised wavefunction of the condensate. -/
def IsState (ψ : Plane → ℝ) : Prop :=
  IsPeriodic ψ ∧ ∫ r in cell, ψ r ^ 2 = 1

/-- In the ground state, every flow whose phase rises by 1 per cell along x has at least `bound` times
the kinetic energy of a uniform flow. -/
def Claim (bound : ℝ) : Prop :=
  ∀ ψ, IsState ψ → (∀ φ, IsState φ → energy ψ ≤ energy φ) → ∀ θ, IsPeriodic θ →
    bound ≤ ∫ r in cell, ψ r ^ 2 * gradientSquared (fun s => s 0 + θ s) r
```

## Numerical facts

These assertions were checked in ball arithmetic. The proof assumes them, as the proposition `Facts` about exact real numbers, with their definitions in the namespace `Numerics`. A body of `...` stands for an array in the certificate.

```python
bits = 8256

def size(i: Nat) -> Nat: ...
N = size(0)
# Where mode (k, l) of p, w or u is kept in a table of n by n modes. The first two are symmetric, and share a square.
def ix(n: Nat, f: Nat, k: Nat, l: Nat) -> Nat:
    return ((2 * n + 1) * n if max(k, l) >= n else (max(k, l) + 1) * n + min(k, l) if f == 0
        else min(k, l) * n + max(k, l) if f == 1 else (n + 1 + k) * n + l)
def prime(i: Nat) -> Nat: ...
def point(i: Nat, j: Nat) -> Nat: ...
def tile(i: Nat, j: Nat) -> Nat: ...
def tileindex(i: Nat, j: Nat) -> Nat: ...
def constant(i: Nat, j: Nat) -> Nat: ...
def field(i: Nat, j: Nat, k: Nat) -> Nat: ...
def extent(i: Nat, j: Nat, k: Nat) -> Nat: ...
def reach(i: Nat, j: Nat) -> Nat: ...
def stencil(i: Nat) -> Nat: ...
def stenciltotal(i: Nat) -> Nat: ...
def stencilcount(i: Nat, j: Nat) -> Nat: ...
def lowdigit(i: Nat, j: Nat) -> Nat: ...
def middigit(i: Nat, j: Nat) -> Nat: ...
def highdigit(i: Nat, j: Nat) -> Nat: ...
def firstlimb(i: Nat) -> Nat: ...
# Arithmetic on four residues at once.
def ladd(p: Nat, x: Nat, y: Nat) -> Nat:
    return (((x % 65536) + (y % 65536)) % p) + (((x % 4294967296 // 65536) + (y % 4294967296 // 65536)) % p) * 65536 + (((x // 4294967296 % 65536) + (y // 4294967296 % 65536)) % p) * 4294967296 + (((x // 281474976710656) + (y // 281474976710656)) % p) * 281474976710656
def lscale(p: Nat, c: Nat, x: Nat) -> Nat:
    return (c * (x % 65536) % p) + (c * (x % 4294967296 // 65536) % p) * 65536 + (c * (x // 4294967296 % 65536) % p) * 4294967296 + (c * (x // 281474976710656) % p) * 281474976710656
def swap(x: Nat) -> Nat:
    return ((x % 65536)) + ((x // 4294967296 % 65536)) * 65536 + ((x % 4294967296 // 65536)) * 4294967296 + ((x // 281474976710656)) * 281474976710656
def powmod(p: Nat, x: Nat, e: Nat, fuel: Nat) -> Nat:
    return 1 if fuel == 0 else powmod(p, x * x % p, e // 2, fuel - 1) * (x if e % 2 == 1 else 1) % p
@table(10, 65536)
def inverse(q: Nat, x: Nat) -> Nat:
    return powmod(prime(q), x, prime(q) - 2, 16)
# Chebyshev polynomials at the points, divided differences, and Newton's basis in the four Chebyshev bases.
@table(10, 621)
def node(q: Nat, a: Nat) -> Nat:
    return (point(q, a) * point(q, a) + prime(q) - 2) % prime(q)
@table(10, 621, 621)
def evalm(q: Nat, a: Nat, k: Nat) -> Nat:
    return 1 if k == 0 else node(q, a) if k == 1 else (node(q, a) * evalm(q, a, k - 1) + prime(q) - evalm(q, a, k - 2)) % prime(q)
@table(10, 621, 621)
def divm(q: Nat, a: Nat, i: Nat) -> Nat:
    return (1 if i == 0 else divm(q, a, i - 1)) * (1 if i == a else inverse(q, (node(q, a) + prime(q) - node(q, i)) % prime(q))) % prime(q)
@table(10, 4, 621, 622)
def newton(q: Nat, t: Nat, i: Nat, k: Nat) -> Nat:
    return 0 if k > i else 1 if i == 0 else ((0 if k == 0 else newton(q, t, i - 1, k - 1)) + newton(q, t, i - 1, k + 1) * (2 if t + k == 0 else 1) + newton(q, t, i - 1, k) * (2 * prime(q) + (1 if k == 0 and t == 1 else 0) - (1 if k == 0 and t == 2 else 0) - node(q, i - 1))) % prime(q)
def basis(q: Nat, t: Nat, a: Nat, i: Nat) -> Nat:
    return (evalm(q, a, i) + prime(q) + (evalm(q, a, i - 1) if t == 2 and i > 0 else 0) - (evalm(q, a, i - 2) if t == 0 and i > 1 else evalm(q, a, i - 1) if t == 1 and i > 0 else 0)) % prime(q)
@table(10, 13, 13)
def evalm2(q: Nat, a: Nat, k: Nat) -> Nat:
    x = basis(q, 0, a * 48, 48)
    return 1 if k == 0 else x if k == 1 else (x * evalm2(q, a, k - 1) + prime(q) - evalm2(q, a, k - 2)) % prime(q)
def folding(q: Nat, r: Nat, i: Nat) -> Nat:
    return evalm2(q, tile(r // 2, r % 2), tile(i, 0)) * evalm2(q, tile(r // 2, 1 - r % 2), tile(i, 1)) % prime(q) if max(r // 2, i) < 74 else 0
def matrix(q: Nat, m: Nat, r: Nat, i: Nat) -> Nat:
    return 0 if i >= 621 else evalm(q, r, i) if m == 0 else divm(q, i, r) if m == 1 else newton(q, m - 2, i, r) if m < 6 else basis(q, i // 48 * 2 + m - 6, r, i % 48) if i < 96 else folding(q, r, i - 96)
@table(31993920)
def tw(i: Nat) -> Nat:
    j = i % 161 * 4 + i // 161 % 4
    r = i // 644 % 621
    m = i // 399924 % 8
    q = i // 3199392
    return (matrix(q, m, r, j + 0)) + (matrix(q, m, r, j + 1)) * 65536 + (matrix(q, m, r, j + 2)) * 4294967296 + (matrix(q, m, r, j + 3)) * 281474976710656
# Sixteen steps of a matrix product. The number d holds the positions in the data and in tw, and 65536 - p.
def segment(a: Nat, q: Nat, m: Nat, r: Nat, i: Nat) -> Nat:
    return a + 15 + ((((q * 8 + m) * 621 + r) * 4 + i % 4) * 161 + i // 4) * 16777216 + (65536 - prime(q)) * 1125899906842624
def mask(t: Nat, n: Nat) -> Nat:
    return 0 if n == 0 else t % 65536 if n == 1 else t % 4294967296 if n == 2 else t % 281474976710656 if n == 3 else t
def block(d: Nat, n: Nat, z: Nat, x0: Nat, x1: Nat, x2: Nat, x3: Nat, x4: Nat, x5: Nat, x6: Nat, x7: Nat, x8: Nat, x9: Nat, x10: Nat, x11: Nat, x12: Nat, x13: Nat, x14: Nat, x15: Nat) -> Nat:
    t = d // 16777216 % 67108864 + (n - 1) % 4096 // 16 * 4
    left = n % 16
    u00 = tw(t + 0)
    u01 = tw(t + 1)
    u02 = tw(t + 2)
    u03 = tw(t + 3)
    t00 = u00 if left == 0 else mask(u00, left - 0)
    t01 = u01 if left == 0 else mask(u01, left - 4)
    t02 = u02 if left == 0 else mask(u02, left - 8)
    t03 = u03 if left == 0 else mask(u03, left - 12)
    s0_1 = 1152921504606846976 - (t00 % 65536) * (x0 % 65536)
    s1_1 = 1152921504606846976 - (t00 % 65536) * (x0 % 4294967296 // 65536)
    s2_1 = 1152921504606846976 - (t00 % 65536) * (x0 // 4294967296 % 65536)
    s3_1 = 1152921504606846976 - (t00 % 65536) * (x0 // 281474976710656)
    s0_2 = s0_1 - (t00 % 4294967296 // 65536) * (x1 % 65536)
    s1_2 = s1_1 - (t00 % 4294967296 // 65536) * (x1 % 4294967296 // 65536)
    s2_2 = s2_1 - (t00 % 4294967296 // 65536) * (x1 // 4294967296 % 65536)
    s3_2 = s3_1 - (t00 % 4294967296 // 65536) * (x1 // 281474976710656)
    s0_3 = s0_2 - (t00 // 4294967296 % 65536) * (x2 % 65536)
    s1_3 = s1_2 - (t00 // 4294967296 % 65536) * (x2 % 4294967296 // 65536)
    s2_3 = s2_2 - (t00 // 4294967296 % 65536) * (x2 // 4294967296 % 65536)
    s3_3 = s3_2 - (t00 // 4294967296 % 65536) * (x2 // 281474976710656)
    s0_4 = s0_3 - (t00 // 281474976710656) * (x3 % 65536)
    s1_4 = s1_3 - (t00 // 281474976710656) * (x3 % 4294967296 // 65536)
    s2_4 = s2_3 - (t00 // 281474976710656) * (x3 // 4294967296 % 65536)
    s3_4 = s3_3 - (t00 // 281474976710656) * (x3 // 281474976710656)
    s0_5 = s0_4 - (t01 % 65536) * (x4 % 65536)
    s1_5 = s1_4 - (t01 % 65536) * (x4 % 4294967296 // 65536)
    s2_5 = s2_4 - (t01 % 65536) * (x4 // 4294967296 % 65536)
    s3_5 = s3_4 - (t01 % 65536) * (x4 // 281474976710656)
    s0_6 = s0_5 - (t01 % 4294967296 // 65536) * (x5 % 65536)
    s1_6 = s1_5 - (t01 % 4294967296 // 65536) * (x5 % 4294967296 // 65536)
    s2_6 = s2_5 - (t01 % 4294967296 // 65536) * (x5 // 4294967296 % 65536)
    s3_6 = s3_5 - (t01 % 4294967296 // 65536) * (x5 // 281474976710656)
    s0_7 = s0_6 - (t01 // 4294967296 % 65536) * (x6 % 65536)
    s1_7 = s1_6 - (t01 // 4294967296 % 65536) * (x6 % 4294967296 // 65536)
    s2_7 = s2_6 - (t01 // 4294967296 % 65536) * (x6 // 4294967296 % 65536)
    s3_7 = s3_6 - (t01 // 4294967296 % 65536) * (x6 // 281474976710656)
    s0_8 = s0_7 - (t01 // 281474976710656) * (x7 % 65536)
    s1_8 = s1_7 - (t01 // 281474976710656) * (x7 % 4294967296 // 65536)
    s2_8 = s2_7 - (t01 // 281474976710656) * (x7 // 4294967296 % 65536)
    s3_8 = s3_7 - (t01 // 281474976710656) * (x7 // 281474976710656)
    s0_9 = s0_8 - (t02 % 65536) * (x8 % 65536)
    s1_9 = s1_8 - (t02 % 65536) * (x8 % 4294967296 // 65536)
    s2_9 = s2_8 - (t02 % 65536) * (x8 // 4294967296 % 65536)
    s3_9 = s3_8 - (t02 % 65536) * (x8 // 281474976710656)
    s0_10 = s0_9 - (t02 % 4294967296 // 65536) * (x9 % 65536)
    s1_10 = s1_9 - (t02 % 4294967296 // 65536) * (x9 % 4294967296 // 65536)
    s2_10 = s2_9 - (t02 % 4294967296 // 65536) * (x9 // 4294967296 % 65536)
    s3_10 = s3_9 - (t02 % 4294967296 // 65536) * (x9 // 281474976710656)
    s0_11 = s0_10 - (t02 // 4294967296 % 65536) * (x10 % 65536)
    s1_11 = s1_10 - (t02 // 4294967296 % 65536) * (x10 % 4294967296 // 65536)
    s2_11 = s2_10 - (t02 // 4294967296 % 65536) * (x10 // 4294967296 % 65536)
    s3_11 = s3_10 - (t02 // 4294967296 % 65536) * (x10 // 281474976710656)
    s0_12 = s0_11 - (t02 // 281474976710656) * (x11 % 65536)
    s1_12 = s1_11 - (t02 // 281474976710656) * (x11 % 4294967296 // 65536)
    s2_12 = s2_11 - (t02 // 281474976710656) * (x11 // 4294967296 % 65536)
    s3_12 = s3_11 - (t02 // 281474976710656) * (x11 // 281474976710656)
    s0_13 = s0_12 - (t03 % 65536) * (x12 % 65536)
    s1_13 = s1_12 - (t03 % 65536) * (x12 % 4294967296 // 65536)
    s2_13 = s2_12 - (t03 % 65536) * (x12 // 4294967296 % 65536)
    s3_13 = s3_12 - (t03 % 65536) * (x12 // 281474976710656)
    s0_14 = s0_13 - (t03 % 4294967296 // 65536) * (x13 % 65536)
    s1_14 = s1_13 - (t03 % 4294967296 // 65536) * (x13 % 4294967296 // 65536)
    s2_14 = s2_13 - (t03 % 4294967296 // 65536) * (x13 // 4294967296 % 65536)
    s3_14 = s3_13 - (t03 % 4294967296 // 65536) * (x13 // 281474976710656)
    s0_15 = s0_14 - (t03 // 4294967296 % 65536) * (x14 % 65536)
    s1_15 = s1_14 - (t03 // 4294967296 % 65536) * (x14 % 4294967296 // 65536)
    s2_15 = s2_14 - (t03 // 4294967296 % 65536) * (x14 // 4294967296 % 65536)
    s3_15 = s3_14 - (t03 // 4294967296 % 65536) * (x14 // 281474976710656)
    s0_16 = s0_15 - (t03 // 281474976710656) * (x15 % 65536)
    s1_16 = s1_15 - (t03 // 281474976710656) * (x15 % 4294967296 // 65536)
    s2_16 = s2_15 - (t03 // 281474976710656) * (x15 // 4294967296 % 65536)
    s3_16 = s3_15 - (t03 // 281474976710656) * (x15 // 281474976710656)
    p = 65536 - d // 1125899906842624
    return ((1152921504606846976 - s0_16 + (z % 65536)) % p) + ((1152921504606846976 - s1_16 + (z % 4294967296 // 65536)) % p) * 65536 + ((1152921504606846976 - s2_16 + (z // 4294967296 % 65536)) % p) * 4294967296 + ((1152921504606846976 - s3_16 + (z // 281474976710656)) % p) * 281474976710656
# Left out here: 85 repetitive lines, which define block2.

# Sums of products of values at the points.
def mac1(p: Nat, z: Nat, x0: Nat, y0: Nat) -> Nat:
    s0_1 = 1152921504606846976 - (x0 % 65536) * (y0 % 65536)
    s1_1 = 1152921504606846976 - (x0 % 4294967296 // 65536) * (y0 % 4294967296 // 65536)
    s2_1 = 1152921504606846976 - (x0 // 4294967296 % 65536) * (y0 // 4294967296 % 65536)
    s3_1 = 1152921504606846976 - (x0 // 281474976710656) * (y0 // 281474976710656)
    return ((1152921504606846976 - s0_1 + (z % 65536)) % p) + ((1152921504606846976 - s1_1 + (z % 4294967296 // 65536)) % p) * 65536 + ((1152921504606846976 - s2_1 + (z // 4294967296 % 65536)) % p) * 4294967296 + ((1152921504606846976 - s3_1 + (z // 281474976710656)) % p) * 281474976710656
def mac2(p: Nat, z: Nat, x0: Nat, y0: Nat, x1: Nat, y1: Nat) -> Nat:
    s0_1 = 1152921504606846976 - (x0 % 65536) * (y0 % 65536)
    s1_1 = 1152921504606846976 - (x0 % 4294967296 // 65536) * (y0 % 4294967296 // 65536)
    s2_1 = 1152921504606846976 - (x0 // 4294967296 % 65536) * (y0 // 4294967296 % 65536)
    s3_1 = 1152921504606846976 - (x0 // 281474976710656) * (y0 // 281474976710656)
    s0_2 = s0_1 - (x1 % 65536) * (y1 % 65536)
    s1_2 = s1_1 - (x1 % 4294967296 // 65536) * (y1 % 4294967296 // 65536)
    s2_2 = s2_1 - (x1 // 4294967296 % 65536) * (y1 // 4294967296 % 65536)
    s3_2 = s3_1 - (x1 // 281474976710656) * (y1 // 281474976710656)
    return ((1152921504606846976 - s0_2 + (z % 65536)) % p) + ((1152921504606846976 - s1_2 + (z % 4294967296 // 65536)) % p) * 65536 + ((1152921504606846976 - s2_2 + (z // 4294967296 % 65536)) % p) * 4294967296 + ((1152921504606846976 - s3_2 + (z // 281474976710656)) % p) * 281474976710656
# Left out here: 52 repetitive lines, which define mac4, mac8.

# Layout 4 j + kind packs the rows of step j: of its limb, or of its products along x, along y, or for two fields.
def rowlength(y: Nat, row: Nat) -> Nat:
    f = row // 621
    r = row % 621
    h = extent(y // 4, min(y % 4, 1), r)
    return min(r + 1, h) if y % 4 == 2 else h - r if f < 2 or y % 4 == 1 else h if f == 2 and y % 4 == 0 else 0
@table(392, 2485)
def rowstart(y: Nat, row: Nat) -> Nat:
    return 0 if row == 0 else rowstart(y, row - 1) + rowlength(y, row - 1)
def search(y: Nat, i: Nat, row: Nat, step: Nat, fuel: Nat) -> Nat:
    return row if fuel == 0 else search(y, i, row + step if row + step < 2484 and rowstart(y, row + step) <= i else row, step // 2, fuel - 1)
@table(392, 4654)
def coarse(y: Nat, i: Nat) -> Nat:
    return search(y, i * 128, 0, 2048, 12)
def scan(y: Nat, i: Nat, row: Nat, fuel: Nat) -> Nat:
    return row if fuel == 0 else row if rowstart(y, row + 1) > i else scan(y, i, row + 1, fuel - 1)
def where(y: Nat, n: Nat) -> Nat:
    whole = rowstart(y, 2484)
    i = n % whole
    row = scan(y, i, coarse(y, i // 128), 2484)
    f = row // 621
    r = row % 621
    c = i - rowstart(y, row)
    return n // whole % 10 + 16 * f + 64 * (r * 1024 + c if y % 4 == 2 else c * 1024 + r if f == 2 and y % 4 == 0 else (c + r) * 1024 + r)
def rowat(y: Nat, q: Nat, f: Nat, r: Nat) -> Nat:
    return q * rowstart(y, 2484) + rowstart(y, f * 621 + r)
def at(y: Nat, e: Nat, h: Nat) -> Nat:
    q = e % 16
    f = e // 16 % 4
    l = e // 64 % 1024
    k = e // 65536 % 1024
    return rowat(y, q, h, l) + k - l
def past(y: Nat, e: Nat, h: Nat) -> Nat:
    return at(y, e, h) + 512
def after(y: Nat, e: Nat, h: Nat) -> Nat:
    return past(y, e, h) + 2978040
def other(e: Nat, h: Nat) -> Nat:
    return e // 64 * 64 + e % 16 + 16 * h
def lhalf(p: Nat, x: Nat) -> Nat:
    return lscale(p, (p + 1) // 2, x)
def inside(j: Nat, e: Nat) -> Nat:
    q = e % 16
    f = e // 16 % 4
    l = e // 64 % 1024
    k = e // 65536 % 1024
    return extent(j, 1, l) - k
def halve(e: Nat, x: Nat) -> Nat:
    q = e % 16
    f = e // 16 % 4
    l = e // 64 % 1024
    k = e // 65536 % 1024
    p = prime(q) % 65536
    return lscale(p, (p + 1) // 2, x) if k == l else x
def plus(e: Nat, x: Nat, y: Nat) -> Nat:
    return ladd(prime(e % 16), x, y)
def word(a: Nat, b: Nat, c: Nat, d: Nat) -> Nat:
    return (a) + (b) * 65536 + (c) * 4294967296 + (d) * 281474976710656
# A limb's residues, in Chebyshev polynomials of the second kind.
def from1(n: Nat, e: Nat, c: Nat, t: Nat) -> Nat:
    q = e % 16
    f = e // 16 % 4
    l = e // 64 % 1024
    k = e // 65536 % 1024
    x = 2 * k + c // 2 + f // 2
    y = 2 * l + c % 2 + t // 2 * (4 - c % 2 * 2)
    return ix(n, f, x if t % 2 == 0 else x + 4 - c // 2 * 2 if f < 2 else x + 2 if c < 2 else n, y)
def join1(e: Nat, a: Nat, b: Nat, c: Nat, d: Nat) -> Nat:
    q = e % 16
    f = e // 16 % 4
    l = e // 64 % 1024
    k = e // 65536 % 1024
    p = prime(q) % 65536
    x = (p * 274877906944 + (a + d if f < 2 else a + b) - (b + c if f < 2 else c + d)) % p
    return (x + x % 2 * p) // 2 if k == l and f < 2 else x
# Evaluation along x, and then along y.
def where2(i: Nat, narrow: Nat, broad: Nat) -> Nat:
    whole = 621 * (2 * narrow + broad)
    f = min(2, i % whole // (621 * narrow))
    r = i % whole - f * 621 * narrow
    w = narrow if f < 2 else broad
    return i // whole % 10 + 16 * f + 64 * (r % w) + 65536 * (r // w)
def len2(j: Nat, e: Nat) -> Nat:
    q = e % 16
    f = e // 16 % 4
    l = e // 64 % 1024
    k = e // 65536 % 1024
    return extent(j, 0, l) - (l if f < 2 else 0)
def seg2(j: Nat, e: Nat) -> Nat:
    q = e % 16
    f = e // 16 % 4
    l = e // 64 % 1024
    k = e // 65536 % 1024
    return segment(rowat(4 * j, q, f, l), q, 0, k, l if f < 2 else 0)
def len3(e: Nat, t: Nat, narrow: Nat, broad: Nat) -> Nat:
    q = e % 16
    f = e // 16 % 4
    l = e // 64 % 1024
    k = e // 65536 % 1024
    return narrow if f < 2 else broad if f == 2 + t else 0
def seg3(e: Nat, t: Nat, narrow: Nat, broad: Nat) -> Nat:
    q = e % 16
    f = e // 16 % 4
    l = e // 64 % 1024
    k = e // 65536 % 1024
    return segment(621 * (q * (2 * narrow + broad) + min(f, 2) * narrow) + (k if t == 0 else l) * (narrow if f < 2 else broad), q, 0, l if t == 0 else k, 0)
def values(e: Nat, x: Nat, y: Nat) -> Nat:
    q = e % 16
    f = e // 16 % 4
    l = e // 64 % 1024
    k = e // 65536 % 1024
    p = prime(q) % 65536
    px = point(q, k) % 65536
    py = point(q, l) % 65536
    c0 = ((x % 65536) + (y % 65536))
    c1 = ((x % 4294967296 // 65536) + (y // 4294967296 % 65536)) * py
    c2 = ((x // 4294967296 % 65536) + (y % 4294967296 // 65536)) * px
    c3 = ((x // 281474976710656) + (y // 281474976710656)) * px * py
    return ((p * 68719476736 + c0 + c1 + c2 + c3) % p) + ((p * 68719476736 + c0 + c2 - c1 - c3) % p) * 65536 + ((p * 68719476736 + c0 + c1 - c2 - c3) % p) * 4294967296 + ((p * 68719476736 + c0 + c3 - c1 - c2) % p) * 281474976710656
# Large limbs are evaluated in three steps: modulo the Chebyshev polynomials of a tile of points, along x, and along y.
def wherem(i: Nat, used: Nat) -> Nat:
    t = i % used
    r = i // used
    return r // 2304 // 4 % 10 + r // 2304 % 4 * 16 + 64 * (tile(t, 1) * 48 + r // 48 % 48) + 65536 * (tile(t, 0) * 48 + r % 48)
def wheret(i: Nat, turn: Nat) -> Nat:
    t = i // 2304 % 74
    a = i % 48
    b = i // 48 % 48
    return i // 170496 // 4 % 10 + i // 170496 % 4 * 16 + 64 * (tile(t, 1) * 48 + (b if turn == 0 else a)) + 65536 * (tile(t, 0) * 48 + (a if turn == 0 else b))
def mirror(s: Nat, sine: Nat, t: Nat) -> Nat:
    return s + sine if t == 0 else 4096 if s % 96 + sine == 96 else s + 192 - s % 96 * 2 - sine
def fromt(n: Nat, e: Nat, c: Nat, t: Nat) -> Nat:
    q = e % 16
    f = e // 16 % 4
    l = e // 64 % 1024
    k = e // 65536 % 1024
    x = mirror(2 * k + c // 2 % 2, 1 if f == 2 else 0, t % 2)
    y = mirror(2 * l + c % 2, f // 3, t // 2)
    return ix(n, 2, y, x) if f == 3 else ix(n, f, x, y)
def joint(e: Nat, a: Nat, b: Nat, c: Nat, d: Nat) -> Nat:
    q = e % 16
    f = e // 16 % 4
    l = e // 64 % 1024
    k = e // 65536 % 1024
    p = prime(q) % 65536
    x = (p * 274877906944 + (a + d if f < 2 else a + b if f == 2 else a + c) - (b + c if f < 2 else c + d if f == 2 else b + d)) % p
    return (x + x % 2 * p) // 2 if k // 48 == l // 48 else x
def segt(e: Nat, t: Nat, used: Nat) -> Nat:
    q = e % 16
    f = e // 16 % 4
    l = e // 64 % 1024
    k = e // 65536 % 1024
    a = ((q * 4 + f) * 48 + l % 48) * 48 + k % 48 if t == 0 else ((q * 4 + (f if f < 2 else 5 - f)) * 48 + k % 48) * 48 + l % 48
    return segment(a * used, q, 6, 2 * tileindex(k // 48, l // 48) + t, 96)
def segx(e: Nat, t: Nat) -> Nat:
    q = e % 16
    f = e // 16 % 4
    l = e // 64 % 1024
    k = e // 65536 % 1024
    a = ((q * 4 + f) * 74 + tileindex(k // 48, l // 48)) * 48 + (l if t == 0 else k) % 48
    return segment(a * 48, q, 6, min(k if t == 0 else l, 620), 48 if f == 2 + t else 0)
# The fields V - mu + p p and 2 p w - u u - v v - lam.
def join4(e: Nat, a: Nat, b: Nat, u: Nat, v: Nat) -> Nat:
    q = e % 16
    f = e // 16 % 4
    l = e // 64 % 1024
    k = e // 65536 % 1024
    p = prime(q) % 65536
    px = point(q, k) % 65536
    py = point(q, l) % 65536
    x = (px * px + p - 4) % p
    y = (py * py + p - 4) % p
    return (2 * ((a % 65536) + (b % 65536) + x * (u % 65536) + y * (v % 65536)) % p) + (2 * ((a % 4294967296 // 65536) + (b % 4294967296 // 65536) + x * (u % 4294967296 // 65536) + y * (v % 4294967296 // 65536)) % p) * 65536 + (2 * ((a // 4294967296 % 65536) + (b // 4294967296 % 65536) + x * (u // 4294967296 % 65536) + y * (v // 4294967296 % 65536)) % p) * 4294967296 + (2 * ((a // 281474976710656) + (b // 281474976710656) + x * (u // 281474976710656) + y * (v // 281474976710656)) % p) * 281474976710656
def external(m: Nat, e: Nat, x: Nat) -> Nat:
    q = e % 16
    f = e // 16 % 4
    l = e // 64 % 1024
    k = e // 65536 % 1024
    p = prime(q) % 65536
    px = point(q, k) % 65536
    py = point(q, l) % 65536
    h = field(q, 2, m) if f == 0 else 0
    c = field(q, f, m)
    return (((x % 65536) + c + h * (p + 2 - px) * (p + 2 - py)) % p) + (((x % 4294967296 // 65536) + c + h * (p + 2 - px) * (2 + py)) % p) * 65536 + (((x // 4294967296 % 65536) + c + h * (2 + px) * (p + 2 - py)) % p) * 4294967296 + (((x // 281474976710656) + c + h * (2 + px) * (2 + py)) % p) * 281474976710656
# Interpolation: divided differences along x and y, then a change of basis along y and x.
def parities(e: Nat, x: Nat) -> Nat:
    q = e % 16
    f = e // 16 % 4
    l = e // 64 % 1024
    k = e // 65536 % 1024
    p = prime(q) % 65536
    px = point(q, k) % 65536
    py = point(q, l) % 65536
    c0 = (x % 65536)
    c1 = (x % 4294967296 // 65536)
    c2 = (x // 4294967296 % 65536)
    c3 = (x // 281474976710656)
    i0 = inverse(q, 8 if k == l else 4)
    i1 = i0 * inverse(q, py) % p
    i2 = i0 * inverse(q, px) % p
    i3 = i1 * inverse(q, px) % p
    return ((p * 4 + c0 + c1 + c2 + c3) * i0 % p) + ((p * 4 + c0 + c2 - c1 - c3) * i1 % p) * 65536 + ((p * 4 + c0 + c1 - c2 - c3) * i2 % p) * 4294967296 + ((p * 4 + c0 + c3 - c1 - c2) * i3 % p) * 281474976710656
def len5(e: Nat) -> Nat:
    q = e % 16
    f = e // 16 % 4
    l = e // 64 % 1024
    k = e // 65536 % 1024
    return k + 1 - l
def seg5(j: Nat, e: Nat) -> Nat:
    q = e % 16
    f = e // 16 % 4
    l = e // 64 % 1024
    k = e // 65536 % 1024
    return segment(rowat(4 * j + 1, q, f, l), q, 1, k, l)
def len6(e: Nat) -> Nat:
    q = e % 16
    f = e // 16 % 4
    l = e // 64 % 1024
    k = e // 65536 % 1024
    return l + 1
def seg6(j: Nat, e: Nat, t: Nat) -> Nat:
    q = e % 16
    f = e // 16 % 4
    l = e // 64 % 1024
    k = e // 65536 % 1024
    return segment(rowat(4 * j + 2, q, f, k), q, 1, l, 0) if t == 0 else segment(rowat(4 * j + 2, q, f if f < 2 else 5 - f, l), q, 1, k, 0)
def len7(j: Nat, e: Nat) -> Nat:
    q = e % 16
    f = e // 16 % 4
    l = e // 64 % 1024
    k = e // 65536 % 1024
    return min(k + 1, extent(j, 1, k)) - l
def seg7(j: Nat, e: Nat) -> Nat:
    q = e % 16
    f = e // 16 % 4
    l = e // 64 % 1024
    k = e // 65536 % 1024
    return segment(rowat(4 * j + 2, q, f, k) + l, q, 4 if f == 3 else 2, l, l)
def len8(j: Nat, e: Nat, t: Nat) -> Nat:
    q = e % 16
    f = e // 16 % 4
    l = e // 64 % 1024
    k = e // 65536 % 1024
    return extent(j, 1, l if t == 0 else k) - k
def seg8(j: Nat, e: Nat, t: Nat) -> Nat:
    q = e % 16
    f = e // 16 % 4
    l = e // 64 % 1024
    k = e // 65536 % 1024
    h = f if f < 2 or t == 0 else 5 - f
    return segment(rowat(4 * j + 1, q, h, l) + k - l if t == 0 else rowat(4 * j + 1, q, h, k), q, 4 if h == 2 else 2, k if t == 0 else l, k)
# The residual's linear terms.
def from9(n: Nat, e: Nat, c: Nat, t: Nat) -> Nat:
    q = e % 16
    f = e // 16 % 4
    l = e // 64 % 1024
    k = e // 65536 % 1024
    a = 2 * k + c // 2
    b = 2 * l + c % 2
    x = a if f < 2 else a + 1 if f == 2 else b + 1
    y = a if f == 3 else b
    return ix(n, min(f, 2), x, y) if t == 0 else ix(n, 2 if f == 1 else 0, x, y) if t == 1 else ix(n, 2, y, x) if f == 1 else 0
def join9(e: Nat, c: Nat, d0: Nat, d1: Nat, d2: Nat) -> Nat:
    q = e % 16
    f = e // 16 % 4
    l = e // 64 % 1024
    k = e // 65536 % 1024
    p = prime(q) % 65536
    a = 2 * k + c // 2
    b = 2 * l + c % 2
    x = a if f < 2 else a + 1 if f == 2 else b + 1
    y = a if f == 3 else b
    z = p * 274877906944
    s = 0 if f == 0 else x * ((d1 + z - 2251799813685248) % p) + y * ((d2 + z - 2251799813685248) % p) if f == 1 else x * ((z + 2251799813685248 - d1) % p)
    return ((d0 + z - 2251799813685248) % p * (x * x + y * y) * constant(q, 1) + s % p * constant(q, 2)) % p
def residual(e: Nat, x: Nat, y: Nat, z: Nat, old: Nat) -> Nat:
    q = e % 16
    f = e // 16 % 4
    l = e // 64 % 1024
    k = e // 65536 % 1024
    p = prime(q) % 65536
    c = constant(q, 0)
    return (((x % 65536) + (y % 65536) + (z % 65536) + c * (old % 65536)) % p) + (((x // 4294967296 % 65536) + (y % 4294967296 // 65536) + (z % 4294967296 // 65536) + c * (old % 4294967296 // 65536)) % p) * 65536 + (((x % 4294967296 // 65536) + (y // 4294967296 % 65536) + (z // 4294967296 % 65536) + c * (old // 4294967296 % 65536)) % p) * 4294967296 + (((x // 281474976710656) + (y // 281474976710656) + (z // 281474976710656) + c * (old // 281474976710656)) % p) * 281474976710656
# The next limb. Its first guess, in sixteenths, is minus the residual over k^2.
def mode(j: Nat, n: Nat, i: Nat) -> Nat:
    r = i // n
    c = i % n
    f = 2 if r > n else 0 if c < r else 1
    k = r - n - 1 if f == 2 else r - 1 if f == 0 else c
    l = r if f == 1 else c
    state = 0 if l >= reach(j, k) or (f == 2 and k == 0) else 1 if k * k + l * l < 24336 else 2
    return f + 4 * state + 16 * l + 65536 * k
def given(j: Nat, m: Nat) -> Nat:
    f = m % 4
    l = m // 16 % 4096
    k = m // 65536 % 4096
    i = ix(156, f, k, l)
    return 36028797018963968 if m // 4 % 4 == 0 else 16 * (lowdigit(j, i) + 4294967296 * (middigit(j, i) + 256 * highdigit(j, i) + (65536 * middigit(0, i) if j == 1 else 523264)))
def locate(j: Nat, m: Nat) -> Nat:
    f = m % 4
    l = m // 16 % 4096
    k = m // 65536 % 4096
    x = k - f // 2
    a = max(x, l)
    b = min(x, l)
    return (rowat(4 * j + 1, 9, 3 if x < l else f, b // 2) + a // 2 - b // 2) * 4 + a % 2 * 2 + b % 2
def pick(x: Nat, c: Nat) -> Nat:
    return (x % 65536) if c == 0 else (x % 4294967296 // 65536) if c == 1 else (x // 4294967296 % 65536) if c == 2 else (x // 281474976710656)
def guess(m: Nat, c: Nat, r0: Nat, r1: Nat, r2: Nat, r3: Nat, r4: Nat, r5: Nat, r6: Nat, r7: Nat, r8: Nat, r9: Nat) -> Nat:
    f = m % 4
    l = m // 16 % 4096
    k = m // 65536 % 4096
    t0 = pick(r0, c % 4) * 54146 % 65183
    t1 = pick(r1, c % 4) * 20073 % 65089
    t2 = pick(r2, c % 4) * 11306 % 64609
    t3 = pick(r3, c % 4) * 35952 % 64513
    t4 = pick(r4, c % 4) * 62643 % 64319
    t5 = pick(r5, c % 4) * 29560 % 64223
    t6 = pick(r6, c % 4) * 55579 % 64033
    t7 = pick(r7, c % 4) * 31191 % 63841
    t8 = pick(r8, c % 4) * 22320 % 63839
    t9 = pick(r9, c % 4) * 62995 % 63743
    x = (5 + t0 * 17687456922922 + t0 * 22250 // 65183 + t1 * 17713000731411 + t1 * 36397 // 65089 + t2 * 17844596025427 + t2 * 33933 // 64609 + t3 * 17871150072184 + t3 * 40584 // 64513 + t4 * 17925053321830 + t4 * 63206 // 64319 + t5 * 17951847540707 + t5 * 21315 // 64223 + t6 * 18005114622254 + t6 * 56594 // 64033 + t7 * 18059264494711 + t7 * 2025 // 63841 + t8 * 18059830270004 + t8 * 61620 // 63839 + t9 * 18087029236258 + t9 * 53282 // 63743) % 1152921504606846976
    y = min(x, 1152921504606846976 - x)
    z = y // 1073741824 * 892760038 + (y // 1073741824 * 506654519 + y % 1073741824 * 892760038) // 1073741824
    d = (k * k + l * l + (2 if f < 2 else 1))
    s = z // d * 1024 + z % d * 1024 // d
    return 36028797018963968 - s if x == y else 36028797018963968 + s
# Jacobi sweeps with the mean field correct it. The guess and the correction each take half a word.
def mode2(j: Nat, n: Nat, i: Nat, h: Nat, rough: Nat) -> Nat:
    return mode(j, n, 2 * i + h) + rough if 2 * i + h < (2 * n + 1) * n else 0
def interior(n: Nat, m: Nat) -> Nat:
    f = m % 4
    l = m // 16 % 4096
    k = m // 65536 % 4096
    return m + ix(n, f, k, l) * 4294967296 if min(k, l) > 11 and max(k, l) + 11 < n and (f == 2 or k - l > 22) else m
def within(m: Nat, n: Nat) -> Nat:
    f = m % 4
    l = m // 16 % 4096
    k = m // 65536 % 4096
    return n - max(k, l)
def twin(a: Nat, b: Nat) -> Nat:
    return a + 4294967296 * b
def part(x: Nat, i: Nat) -> Nat:
    return x % 4294967296 if i % 2 == 0 else x // 4294967296
def coarsetwin(a: Nat, b: Nat) -> Nat:
    return twin((a + 131072) // 262144 - 135291469824, (b + 131072) // 262144 - 135291469824)
def terms(m: Nat) -> Nat:
    f = m % 4
    l = m // 16 % 4096
    k = m // 65536 % 4096
    return stencilcount(f // 2 * 8 + m // 268435456 % 8, (k * k + l * l) // 1024) if m // 4 % 4 == 2 else 0
def entry(m: Nat, n: Nat) -> Nat:
    return stencil(m // 2 % 2 * 116 + (n % 65536 - 1))
def edge(n: Nat, m: Nat, s: Nat, h: Nat) -> Nat:
    f = m % 4
    l = m // 16 % 4096
    k = m // 65536 % 4096
    a = s // 256 % 256
    b = s % 256
    x = k + a if h == 0 else max(k, a) - min(k, a)
    return twin(ix(n % 4096, f, x, l + b), ix(n % 4096, f, x, max(l, b) - min(l, b)))
def neighbours(n: Nat, m: Nat, s: Nat, h: Nat) -> Nat:
    a = s // 256 % 256 * (n % 4096)
    b = s % 256
    i = m // 4294967296 % 16777216
    x = i + a if h == 0 else i - a
    return edge(n, m, s, h) if i == 0 else x + b + (x - b) * 4294967296
def term(m: Nat, s: Nat, i0: Nat, i1: Nat, rest: Nat, z0: Nat, z1: Nat, z2: Nat, z3: Nat) -> Nat:
    f = m % 4
    l = m // 16 % 4096
    k = m // 65536 % 4096
    y = part(z2, i1) + part(z3, i1 // 4294967296)
    x = part(z0, i0) + part(z1, i0 // 4294967296) + (8589934592 - y if f == 2 and k < s // 256 % 256 else y)
    t = s // 262144 * (x if s // 65536 % 2 == 0 else 17179869184 - x)
    return rest + (t if s // 131072 % 2 == 0 else t // 256)
def correct(m: Nat, z: Nat, s: Nat) -> Nat:
    f = m % 4
    l = m // 16 % 4096
    k = m // 65536 % 4096
    t = 33554432 * stenciltotal(f // 2 * 116 + terms(m))
    d = max(1, (k * k + l * l + (2 if f < 2 else 1))) * 4096
    return z + (t - s) // d - (s - t) // d
def remainder(m: Nat, z: Nat, s: Nat) -> Nat:
    x = correct(m, z, s)
    return (x + x // 16 % 2 + 34359738375) // 16 - (z + 131072) // 262144 * 16384
def digit(i: Nat, z: Nat, r: Nat) -> Nat:
    return (part(z, i) + 135291469824) * 16384 + part(r, i) - 2147483648
# Limb 1.
@table(407)
def D1(i: Nat) -> Nat:
    return given(1, mode(1, 14, i)) // 16
def m1_(e: Nat, c: Nat) -> Nat:
    return join1(e, D1(from1(14, e, c, 0)), D1(from1(14, e, c, 1)), D1(from1(14, e, c, 2)), D1(from1(14, e, c, 3)))
@table(926)
def M1(i: Nat) -> Nat:
    e = where(4, i)
    return word(m1_(e, 0), m1_(e, 1), m1_(e, 2), m1_(e, 3))
def wM1(d: Nat, n: Nat) -> Nat:
    r = (n - 1) % 16
    a = max(33554432 - (33554432 - d % 16777216 - (n - 1 - r) % 4096), 15)
    return 0 if n == 0 else block(d, n, wM1(d, n - 1 - r), M1(a - 15), M1(a - 14), M1(a - 13), M1(a - 12), M1(a - 11), M1(a - 10), M1(a - 9), M1(a - 8), M1(a - 7), M1(a - 6), M1(a - 5), M1(a - 4), M1(a - 3), M1(a - 2), M1(a - 1), M1(a - 0))
@table(105586)
def E1(i: Nat) -> Nat:
    e = where2(i, 5, 7)
    return wM1(seg2(1, e), len2(1, e))
def wE1(d: Nat, n: Nat) -> Nat:
    r = (n - 1) % 16
    a = max(33554432 - (33554432 - d % 16777216 - (n - 1 - r) % 4096), 15)
    return 0 if n == 0 else block(d, n, wE1(d, n - 1 - r), E1(a - 15), E1(a - 14), E1(a - 13), E1(a - 12), E1(a - 11), E1(a - 10), E1(a - 9), E1(a - 8), E1(a - 7), E1(a - 6), E1(a - 5), E1(a - 4), E1(a - 3), E1(a - 2), E1(a - 1), E1(a - 0))
@table(5956592)
def F1(i: Nat) -> Nat:
    e = where(389, i - 504)
    return values(e, wE1(seg3(e, 0, 5, 7), len3(e, 0, 5, 7)), wE1(seg3(e, 1, 5, 7), len3(e, 1, 5, 7)))
def ends2_(e: Nat, f: Nat, h: Nat) -> Nat:
    p = prime(e % 16)
    a = max(past(389, e, f), 512)
    b = max(past(389, e, h), 512)
    return mac1(p, 0, lhalf(p, F1(a - 8)), F1(b - 8))
def ends2(e: Nat) -> Nat:
    return join4(e, ends2_(e, 0, 0), 0, 0, 0) if e // 16 % 4 == 0 else join4(e, ends2_(e, 0, 1), ends2_(e, 1, 0), ends2_(e, 2, 2), ends2_(e, 3, 3))
def middle3_(e: Nat, f: Nat, h: Nat) -> Nat:
    p = prime(e % 16)
    a = max(past(389, e, f), 512)
    b = max(past(389, e, h), 512)
    return 0
def middle3(e: Nat) -> Nat:
    return external(3, e, join4(e, middle3_(e, 0, 0), 0, 0, 0) if e // 16 % 4 == 0 else join4(e, middle3_(e, 0, 1), middle3_(e, 1, 0), middle3_(e, 2, 2), middle3_(e, 3, 3)))
def fields2(e: Nat) -> Nat:
    return external(2, e, ends2(e))
@table(2984592)
def H2(a: Nat) -> Nat:
    i = a - 240
    return fields2(where(391, i)) if i < 2978040 else middle3(where(7, i - 2978040))
def cubic1(e: Nat, h: Nat, f: Nat) -> Nat:
    p = prime(e % 16)
    c = constant(e % 16, 0)
    a = max(past(391, e, h), 512)
    b = max(past(389, e, f), 512)
    return mac2(p, 0, lscale(p, c, H2(a - 272)), F1(b - 8), H2(after(7, e, h) - 272), F1(b - 8))
@table(12096)
def P1(i: Nat) -> Nat:
    e = where(5, i)
    x = cubic1(e, 0, e // 16 % 4)
    return parities(e, plus(e, x, cubic1(e, 1, 0)) if e // 16 % 4 == 1 else x)
def wP1(d: Nat, n: Nat) -> Nat:
    r = (n - 1) % 16
    a = max(33554432 - (33554432 - d % 16777216 - (n - 1 - r) % 4096), 15)
    return 0 if n == 0 else block(d, n, wP1(d, n - 1 - r), P1(a - 15), P1(a - 14), P1(a - 13), P1(a - 12), P1(a - 11), P1(a - 10), P1(a - 9), P1(a - 8), P1(a - 7), P1(a - 6), P1(a - 5), P1(a - 4), P1(a - 3), P1(a - 2), P1(a - 1), P1(a - 0))
@table(12096)
def A1(i: Nat) -> Nat:
    e = where(6, i)
    return wP1(seg5(1, e), len5(e))
def wA1(d: Nat, n: Nat) -> Nat:
    r = (n - 1) % 16
    a = max(33554432 - (33554432 - d % 16777216 - (n - 1 - r) % 4096), 15)
    return 0 if n == 0 else block(d, n, wA1(d, n - 1 - r), A1(a - 15), A1(a - 14), A1(a - 13), A1(a - 12), A1(a - 11), A1(a - 10), A1(a - 9), A1(a - 8), A1(a - 7), A1(a - 6), A1(a - 5), A1(a - 4), A1(a - 3), A1(a - 2), A1(a - 1), A1(a - 0))
@table(12096)
def B1(i: Nat) -> Nat:
    e = where(6, i)
    n = len6(e)
    return halve(e, plus(e, wA1(seg6(1, e, 0), n), swap(wA1(seg6(1, e, 1), n))))
def wB1(d: Nat, n: Nat) -> Nat:
    r = (n - 1) % 16
    a = max(33554432 - (33554432 - d % 16777216 - (n - 1 - r) % 4096), 15)
    return 0 if n == 0 else block2(d, n, wB1(d, n - 1 - r), B1(a - 15), B1(a - 14), B1(a - 13), B1(a - 12), B1(a - 11), B1(a - 10), B1(a - 9), B1(a - 8), B1(a - 7), B1(a - 6), B1(a - 5), B1(a - 4), B1(a - 3), B1(a - 2), B1(a - 1), B1(a - 0))
@table(12096)
def C1(i: Nat) -> Nat:
    e = where(5, i)
    return swap(wB1(seg7(1, e), len7(1, e)))
def wC1(d: Nat, n: Nat) -> Nat:
    r = (n - 1) % 16
    a = max(33554432 - (33554432 - d % 16777216 - (n - 1 - r) % 4096), 15)
    return 0 if n == 0 else block2(d, n, wC1(d, n - 1 - r), C1(a - 15), C1(a - 14), C1(a - 13), C1(a - 12), C1(a - 11), C1(a - 10), C1(a - 9), C1(a - 8), C1(a - 7), C1(a - 6), C1(a - 5), C1(a - 4), C1(a - 3), C1(a - 2), C1(a - 1), C1(a - 0))
def r1_(e: Nat, c: Nat) -> Nat:
    return join9(e, c, D1(from9(14, e, c, 0)), D1(from9(14, e, c, 1)), D1(from9(14, e, c, 2)))
@table(12096)
def R1(i: Nat) -> Nat:
    e = where(5, i)
    return residual(e, wC1(seg8(1, e, 0), len8(1, e, 0)), wC1(seg8(1, e, 1), len8(1, e, 1)), word(r1_(e, 0), r1_(e, 1), r1_(e, 2), r1_(e, 3)), 0)
# Limb 2.
@table(1486)
def D2(i: Nat) -> Nat:
    return given(2, mode(2, 27, i)) // 16
def m2_(e: Nat, c: Nat) -> Nat:
    return join1(e, D2(from1(27, e, c, 0)), D2(from1(27, e, c, 1)), D2(from1(27, e, c, 2)), D2(from1(27, e, c, 3)))
@table(3036)
def M2(i: Nat) -> Nat:
    e = where(8, i)
    return word(m2_(e, 0), m2_(e, 1), m2_(e, 2), m2_(e, 3))
def wM2(d: Nat, n: Nat) -> Nat:
    r = (n - 1) % 16
    a = max(33554432 - (33554432 - d % 16777216 - (n - 1 - r) % 4096), 15)
    return 0 if n == 0 else block(d, n, wM2(d, n - 1 - r), M2(a - 15), M2(a - 14), M2(a - 13), M2(a - 12), M2(a - 11), M2(a - 10), M2(a - 9), M2(a - 8), M2(a - 7), M2(a - 6), M2(a - 5), M2(a - 4), M2(a - 3), M2(a - 2), M2(a - 1), M2(a - 0))
@table(211156)
def E2(i: Nat) -> Nat:
    e = where2(i, 10, 14)
    return wM2(seg2(2, e), len2(2, e))
def wE2(d: Nat, n: Nat) -> Nat:
    r = (n - 1) % 16
    a = max(33554432 - (33554432 - d % 16777216 - (n - 1 - r) % 4096), 15)
    return 0 if n == 0 else block(d, n, wE2(d, n - 1 - r), E2(a - 15), E2(a - 14), E2(a - 13), E2(a - 12), E2(a - 11), E2(a - 10), E2(a - 9), E2(a - 8), E2(a - 7), E2(a - 6), E2(a - 5), E2(a - 4), E2(a - 3), E2(a - 2), E2(a - 1), E2(a - 0))
@table(5956592)
def F2(i: Nat) -> Nat:
    e = where(389, i - 496)
    return values(e, wE2(seg3(e, 0, 10, 14), len3(e, 0, 10, 14)), wE2(seg3(e, 1, 10, 14), len3(e, 1, 10, 14)))
def ends3_(e: Nat, f: Nat, h: Nat) -> Nat:
    p = prime(e % 16)
    a = max(past(389, e, f), 512)
    b = max(past(389, e, h), 512)
    return mac1(p, 0, F1(a - 8), F2(b - 16))
def ends3(e: Nat) -> Nat:
    return join4(e, ends3_(e, 0, 0), 0, 0, 0) if e // 16 % 4 == 0 else join4(e, ends3_(e, 0, 1), ends3_(e, 1, 0), ends3_(e, 2, 2), ends3_(e, 3, 3))
def middle4_(e: Nat, f: Nat, h: Nat) -> Nat:
    p = prime(e % 16)
    a = max(past(389, e, f), 512)
    b = max(past(389, e, h), 512)
    return mac1(p, 0, lhalf(p, F2(a - 16)), F2(b - 16))
def middle4(e: Nat) -> Nat:
    return external(4, e, join4(e, middle4_(e, 0, 0), 0, 0, 0) if e // 16 % 4 == 0 else join4(e, middle4_(e, 0, 1), middle4_(e, 1, 0), middle4_(e, 2, 2), middle4_(e, 3, 3)))
def fields3(e: Nat) -> Nat:
    return plus(e, ends3(e), H2(after(7, e, e // 16 % 4) - 272) if inside(1, e) > 0 else middle3(e))
@table(2987532)
def H3(a: Nat) -> Nat:
    i = a - 232
    return fields3(where(391, i)) if i < 2978040 else middle4(where(11, i - 2978040))
def cubic2(e: Nat, h: Nat, f: Nat) -> Nat:
    p = prime(e % 16)
    c = constant(e % 16, 0)
    a = max(past(391, e, h), 512)
    b = max(past(389, e, f), 512)
    return mac1(p, mac2(p, 0, H3(a - 280), F2(b - 16), lscale(p, c, H2(a - 272)), F2(b - 16)), ladd(p, H3(after(11, e, h) - 280), lscale(p, c, ends3(other(e, h)))), F1(b - 8))
# Left out here: 36 repetitive lines, which define P2, wP2, A2, wA2, B2, wB2, C2, wC2, r2_.

@table(17976)
def R2(i: Nat) -> Nat:
    e = where(9, i)
    return residual(e, wC2(seg8(2, e, 0), len8(2, e, 0)), wC2(seg8(2, e, 1), len8(2, e, 1)), word(r2_(e, 0), r2_(e, 1), r2_(e, 2), r2_(e, 3)), R1(at(5, e, e // 16 % 4)) if inside(1, e) > 0 else 0)
# Left out here: 33 repetitive lines, which define D3, m3_, M3, wM3, E3, wE3, F3, ends4_, ends4.

def middle5_(e: Nat, f: Nat, h: Nat) -> Nat:
    p = prime(e % 16)
    a = max(past(389, e, f), 512)
    b = max(past(389, e, h), 512)
    return mac1(p, 0, F2(a - 16), F3(b - 24))
def middle5(e: Nat) -> Nat:
    return external(5, e, join4(e, middle5_(e, 0, 0), 0, 0, 0) if e // 16 % 4 == 0 else join4(e, middle5_(e, 0, 1), middle5_(e, 1, 0), middle5_(e, 2, 2), middle5_(e, 3, 3)))
def fields4(e: Nat) -> Nat:
    return plus(e, ends4(e), H3(after(11, e, e // 16 % 4) - 280) if inside(2, e) > 0 else middle4(e))
@table(2991112)
def H4(a: Nat) -> Nat:
    i = a - 224
    return fields4(where(391, i)) if i < 2978040 else middle5(where(15, i - 2978040))
def cubic3(e: Nat, h: Nat, f: Nat) -> Nat:
    p = prime(e % 16)
    c = constant(e % 16, 0)
    a = max(past(391, e, h), 512)
    b = max(past(389, e, f), 512)
    return mac4(p, 0, H4(a - 288), F2(b - 16), H3(a - 280), F3(b - 24), lscale(p, c, H2(a - 272)), F3(b - 24), ladd(p, H4(after(15, e, h) - 288), lscale(p, c, ends4(other(e, h)))), F1(b - 8))
# Left out here: 165 repetitive lines, which define P3, wP3, A3, wA3, B3, wB3, C3, wC3, r3_, R3, D4, m4_ and more.

def middle7_(e: Nat, f: Nat, h: Nat) -> Nat:
    p = prime(e % 16)
    a = max(past(389, e, f), 512)
    b = max(past(389, e, h), 512)
    return mac2(p, 0, F2(a - 16), F5(b - 40), F3(a - 24), F4(b - 32))
# Left out here: 87 repetitive lines, which define middle7, fields6, H6, cubic5, P5, wP5, A5, wA5, B5, wB5, C5, wC5 and more.

def middle8_(e: Nat, f: Nat, h: Nat) -> Nat:
    p = prime(e % 16)
    a = max(past(389, e, f), 512)
    b = max(past(389, e, h), 512)
    return mac1(p, mac2(p, 0, F2(a - 16), F6(b - 48), F3(a - 24), F5(b - 40)), lhalf(p, F4(a - 32)), F4(b - 32))
# Left out here: 87 repetitive lines, which define middle8, fields7, H7, cubic6, P6, wP6, A6, wA6, B6, wB6, C6, wC6 and more.

def middle9_(e: Nat, f: Nat, h: Nat) -> Nat:
    p = prime(e % 16)
    a = max(past(389, e, f), 512)
    b = max(past(389, e, h), 512)
    return mac1(p, mac2(p, 0, F2(a - 16), F7(b - 56), F3(a - 24), F6(b - 48)), F4(a - 32), F5(b - 40))
# Left out here: 514 repetitive lines, which define middle9, fields8, H8, cubic7, P7, wP7, A7, wA7, B7, wB7, C7, wC7 and more.

# Limb 13.
def g13_(m: Nat) -> Nat:
    c = locate(12, m) if m // 4 % 4 == 2 else 0
    return guess(m, c, R12(c // 4 - 127584), R12(c // 4 - 113408), R12(c // 4 - 99232), R12(c // 4 - 85056), R12(c // 4 - 70880), R12(c // 4 - 56704), R12(c // 4 - 42528), R12(c // 4 - 28352), R12(c // 4 - 14176), R12(c // 4 - 0)) if m // 4 % 4 == 2 else given(13, m)
@table(26326)
def Z13_0(i: Nat) -> Nat:
    return coarsetwin(g13_(mode2(13, 162, i, 0, 805306368)), g13_(mode2(13, 162, i, 1, 805306368)))
def z13_0(m: Nat, n: Nat) -> Nat:
    s = entry(m, n)
    i0 = neighbours(162, m, s, 0)
    i1 = neighbours(162, m, s, 1)
    return 0 if n == 0 else term(m, s, i0, i1, z13_0(m, n - 1), Z13_0(i0 % 4294967296 // 2), Z13_0(i0 // 8589934592), Z13_0(i1 % 4294967296 // 2), Z13_0(i1 // 8589934592))
def c13_1(m: Nat) -> Nat:
    return correct(m, g13_(m), z13_0(interior(162, m), terms(m)))
@table(26326)
def Z13_1(i: Nat) -> Nat:
    return coarsetwin(c13_1(mode2(13, 162, i, 0, 536870912)), c13_1(mode2(13, 162, i, 1, 536870912)))
def z13_1(m: Nat, n: Nat) -> Nat:
    s = entry(m, n)
    i0 = neighbours(162, m, s, 0)
    i1 = neighbours(162, m, s, 1)
    return 0 if n == 0 else term(m, s, i0, i1, z13_1(m, n - 1), Z13_1(i0 % 4294967296 // 2), Z13_1(i0 // 8589934592), Z13_1(i1 % 4294967296 // 2), Z13_1(i1 // 8589934592))
def c13_2(m: Nat) -> Nat:
    return correct(m, g13_(m), z13_1(interior(162, m), terms(m)))
@table(26326)
def Z13_2(i: Nat) -> Nat:
    return coarsetwin(c13_2(mode2(13, 162, i, 0, 268435456)), c13_2(mode2(13, 162, i, 1, 268435456)))
def z13_2(m: Nat, n: Nat) -> Nat:
    s = entry(m, n)
    i0 = neighbours(162, m, s, 0)
    i1 = neighbours(162, m, s, 1)
    return 0 if n == 0 else term(m, s, i0, i1, z13_2(m, n - 1), Z13_2(i0 % 4294967296 // 2), Z13_2(i0 // 8589934592), Z13_2(i1 % 4294967296 // 2), Z13_2(i1 // 8589934592))
def c13_3(m: Nat) -> Nat:
    return remainder(m, g13_(m), z13_2(interior(162, m), terms(m)))
@table(26326)
def Z13_3(i: Nat) -> Nat:
    return twin(c13_3(mode2(13, 162, i, 0, 0)), c13_3(mode2(13, 162, i, 1, 0)))
def D13(i: Nat) -> Nat:
    return digit(i, Z13_0(i // 2), Z13_3(i // 2))
# Left out here: 491 repetitive lines, which define m13_, M13, wM13, E13, wE13, F13, ends14_, ends14, middle15_, middle15, fields14, H14 and more.

def c17_2(m: Nat) -> Nat:
    return correct(m, g17_(m), z17_1(interior(203, m), terms(m)) if within(m, 192) > 0 else z17_0(interior(212, m), terms(m)))
# Left out here: 5095 repetitive lines, which define Z17_2, z17_2, c17_3, Z17_3, D17, m17_, M17, wM17, E17, wE17, F17, ends18_ and more.

def m57_(e: Nat, c: Nat) -> Nat:
    return joint(e, D57(fromt(707, e, c, 0)), D57(fromt(707, e, c, 1)), D57(fromt(707, e, c, 2)), D57(fromt(707, e, c, 3)))
@table(2672656)
def M57(i: Nat) -> Nat:
    e = wherem(i, 29)
    return word(m57_(e, 0), m57_(e, 1), m57_(e, 2), m57_(e, 3))
def wM57(d: Nat, n: Nat) -> Nat:
    r = (n - 1) % 16
    a = max(33554432 - (33554432 - d % 16777216 - (n - 1 - r) % 4096), 15)
    return 0 if n == 0 else block(d, n, wM57(d, n - 1 - r), M57(a - 15), M57(a - 14), M57(a - 13), M57(a - 12), M57(a - 11), M57(a - 10), M57(a - 9), M57(a - 8), M57(a - 7), M57(a - 6), M57(a - 5), M57(a - 4), M57(a - 3), M57(a - 2), M57(a - 1), M57(a - 0))
@table(6819856)
def E57(i: Nat) -> Nat:
    e = wheret(i, 0)
    return plus(e, swap(wM57(segt(e, 0, 29), 29)), wM57(segt(e, 1, 29), 29))
def wE57(d: Nat, n: Nat) -> Nat:
    r = (n - 1) % 16
    a = max(33554432 - (33554432 - d % 16777216 - (n - 1 - r) % 4096), 15)
    return 0 if n == 0 else block2(d, n, wE57(d, n - 1 - r), E57(a - 15), E57(a - 14), E57(a - 13), E57(a - 12), E57(a - 11), E57(a - 10), E57(a - 9), E57(a - 8), E57(a - 7), E57(a - 6), E57(a - 5), E57(a - 4), E57(a - 3), E57(a - 2), E57(a - 1), E57(a - 0))
@table(6819856)
def X57(i: Nat) -> Nat:
    return swap(wE57(segx(wheret(i, 1), 0), 48))
def wX57(d: Nat, n: Nat) -> Nat:
    r = (n - 1) % 16
    a = max(33554432 - (33554432 - d % 16777216 - (n - 1 - r) % 4096), 15)
    return 0 if n == 0 else block2(d, n, wX57(d, n - 1 - r), X57(a - 15), X57(a - 14), X57(a - 13), X57(a - 12), X57(a - 11), X57(a - 10), X57(a - 9), X57(a - 8), X57(a - 7), X57(a - 6), X57(a - 5), X57(a - 4), X57(a - 3), X57(a - 2), X57(a - 1), X57(a - 0))
@table(5956592)
def F57(i: Nat) -> Nat:
    e = where(389, i - 56)
    return values(e, wX57(segx(e, 1), 48), 0)
# Left out here: 5465 repetitive lines, which define ends58_, ends58, middle59_, middle59, fields58, H58, cubic57, P57, wP57, A57, wA57, B57 and more.

def limb(j: Nat, f: Nat, k: Nat, l: Nat) -> Nat:
    return (((((((D1(ix(14, f, k, l)) if j <= 1 else D2(ix(27, f, k, l))) if j <= 2 else (D3(ix(39, f, k, l)) if j <= 3 else D4(ix(51, f, k, l)))) if j <= 4 else ((D5(ix(64, f, k, l)) if j <= 5 else D6(ix(76, f, k, l))) if j <= 6 else D7(ix(88, f, k, l)))) if j <= 7 else (((D8(ix(101, f, k, l)) if j <= 8 else D9(ix(113, f, k, l))) if j <= 9 else D10(ix(125, f, k, l))) if j <= 10 else ((D11(ix(138, f, k, l)) if j <= 11 else D12(ix(150, f, k, l))) if j <= 12 else D13(ix(162, f, k, l))))) if j <= 13 else ((((D14(ix(175, f, k, l)) if j <= 14 else D15(ix(187, f, k, l))) if j <= 15 else D16(ix(200,  … (3306 more characters)
@table(3, 99)
def unit(f: Nat, j: Nat) -> Real:
    return real(2) ** ((3 - f) % 3 * 37) / real(2) ** (4 + 43 * j)
@table(2857245)
def coefficient(i: Nat) -> Real:
    m = mode(98, 1195, i)
    k = m // 65536
    l = m // 16 % 4096
    count = 0 if m // 4 % 4 == 0 else 99 - firstlimb(max(k, l))
    return sum((real(limb(98 - j, m % 4, k, l)) - 2251799813685248) * unit(m % 4, 98 - j) for j in range(count))

def raw(f: Nat, k: Nat, l: Nat) -> Real:
    return coefficient(ix(N, f, k, l))

# ---------------------------------------------------------------- The facts that the proof uses.
hgt = real(80)
cpl = real(20)
g = 2 * cpl
nx = size(1)
ny = size(2)
mu = 4 * pi ** 2 * 1.834854291763161597223994…(1264 characters)
lam = 2 * 0.029217231869310457996396…(1264 characters)
nu = 11.093425
eta = 0.000000000000000000000000000000000000000000000000000000000000000000000000000000000000000000000000000000000000000000000000000000000000000000000000000000000000000000000000000000000000000000000000000000000000000000000000000000000000000000000000000000000000000000000000000000000000000000000000000000000000000000000000000000000000000000000000000000000000000000000000000000000000000000000000000000000000000000000000000000000000000000000000000000000000000000000000000000000000000000000000000000000000000000000000000000000000000000000000000000000000000000000000000000000000000000000000000000000000000000000000000000000000000000000000000000000000000000000000000000000000000000000000000000000000000000000000000000000000000000000000000000000000000000000000000000000000000000000000000000000000000000000000000000000000000000000000000000000000000000000000000000000000000000000000000000000000000000000000000000000000000000000000000000000000000000000000000000000000000000000000000000000000000000000000000000000000000000000000000000000000000000000000000000000000000000000000000000000000000000000000000000000000000000000000000000000000000000000000000000000000000000000000000000000000000000000000000000000000000000000000000000000000000000000000000000000001500000000000000000000000000000001
least = 0.214733237795611237030968254658
cap = real(1000000000)
cells = size(3)
order = size(4)
few = size(5)
assert nx == 1216 and ny == 1280 and N < nx and N < ny
assert 0 <= g and 0 < nx and 0 < ny and 1 <= nu and 0 < least and 0 < cap

def wt(k: Nat) -> Real:
    return real(1) if k == 0 else real(2)
def ca(k: Nat, l: Nat) -> Real:
    return raw(0, max(k, l), min(k, l)) if max(k, l) < N else 0
def cb(k: Nat, l: Nat) -> Real:
    return raw(2, k, l) if 0 < k and k < N and l < N else 0
def cw(k: Nat, l: Nat) -> Real:
    return raw(1, k, l) if max(k, l) < N else 0
# The coefficients of p, u, w, u transposed, and the linear parts of the three equations.
def co(f: Nat, k: Nat, l: Nat) -> Real:
    return (ca(k, l) if f == 0 else cb(k, l) if f == 1 else cw(k, l) if f == 2 else cb(l, k) if f == 3
        else (k * k + l * l) * ca(k, l) if f == 4 else (k * k + l * l) * cb(k, l) - k * ca(k, l) if f == 5
        else (k * k + l * l) * cw(k, l) + k * cb(k, l) + l * cb(l, k))
# The same as cosine series, with each sine series multiplied by a sine.
def cc(f: Nat, k: Nat, l: Nat) -> Real:
    return ((2 * co(f, 1, l) if k == 0 else co(f, k + 1, l) - co(f, k - 1, l)) if f == 1 or f == 5
        else (2 * co(1, 1, k) if l == 0 else co(1, l + 1, k) - co(1, l - 1, k)) if f == 3 else co(f, k, l))
def overlap(f: Nat, e: Nat) -> Real:
    return sum(wt(k) * wt(l) * co(f, k, l) * co(e, k, l) for l in range(N + 1) for k in range(N + 1))
mass = overlap(0, 0)
assert 0 < mass
amp = 1 / sqrt(mass)
kap = g * amp ** 2
four = 4 * pi ** 2
lam2 = 2 * pi ** 2 * lam

# The trial condensate is positive.
@table(cells + 1, order, few)
def tay(i: Nat, a: Nat, k: Nat) -> Real:
    return cos(k * (pi * i / cells) + a * pi / 2) * (k * (pi / cells / 2)) ** a / factorial(a)
@table(few)
def rem(k: Nat) -> Real:
    return (k * (pi / cells / 2)) ** order / factorial(order) * 2
@table(cells + 1, order, few)
def half(i: Nat, a: Nat, l: Nat) -> Real:
    return sum(wt(k) * wt(l) * co(0, k, l) * tay(i, a, k) for k in range(few))
def worst(a: Nat, z: Real) -> Real:
    return z if a == 0 else -abs(z)
tail = sum(abs(wt(k) * wt(l) * co(0, k, l)) * (rem(k) + rem(l) + rem(k) * rem(l) if k < few and l < few else 1)
    for l in range(N + 1) for k in range(N + 1))
assert 0 < cells and 2 * (few * (pi / cells / 2)) <= real(order) + 1 and few <= N + 1
assert all(least + tail <= sum(worst(a + b, sum(half(i, a, l) * tay(j, b, l) for l in range(few)))
    for a in range(order) for b in range(order)) for i in range(cells + 1) for j in range(cells + 1))

# Weighted sums of the coefficients bound the functions, and the aliasing of the quadrature.
@table(N + 1)
def growth(k: Nat) -> Real:
    return nu ** k
@table(7)
def wide(f: Nat) -> Real:
    return sum(abs(wt(k) * wt(l) * co(f, k, l)) * growth(max(k, l)) for l in range(N + 1) for k in range(N + 1))
@table(3)
def top(f: Nat) -> Real:
    return sum(abs(wt(k) * wt(l) * co(f, k, l)) for l in range(N + 1) for k in range(N + 1))
wideW = abs(hgt / 2) * (1 + nu) ** 2 + abs(kap) * wide(0) ** 2 + abs(mu)
wide1 = wideW * wide(0) + abs(four) * wide(4)
wide2 = wideW * wide(1) + abs(four) * wide(5)
wide3 = (wideW * wide(2) + wide(0) * (abs(kap) * (abs(2) * (wide(0) * wide(2)) + wide(1) ** 2 + wide(3) ** 2) + abs(lam2))
    + abs(four) * wide(6))
wideV = wideW * (wide(1) ** 2 + wide(0) * wide(2))
decay = nu ** (2 * min(nx, ny))

# The integrands on the grid. The next three functions return x, and only drop digits that aren't needed.
big = real(2) ** 4063
def cut(f: Nat, x: Real) -> Real:
    return x if f < 3 else x + big - big
def chop(f: Nat, x: Real) -> Real:
    return x + 1 - 1 if f < 3 else x + big - big
def trim(x: Real, y: Real) -> Real:
    return x + y - y
def th(n: Nat, i: Nat) -> Real:
    return pi * (4 * i + 1) / (2 * n)
def cheb(n: Nat, m: Nat, o: Nat, q: Nat) -> Real:
    return 1 if q == 0 else sin((q + 1) * (m * th(n, o))) / sin(m * th(n, o))
@table(2, 4 * nx)
def twx(s: Nat, i: Nat) -> Real:
    return cut(3 * s, 2 * cos(pi * i / (2 * nx)))
@table(2, 4 * ny)
def twy(s: Nat, i: Nat) -> Real:
    return cut(3 * s, 2 * cos(pi * i / (2 * ny)))
@table(nx)
def sx(i: Nat) -> Real:
    return 1 / (-2 * sin(th(nx, i)))
@table(ny)
def sy(j: Nat) -> Real:
    return 1 / (-2 * sin(th(ny, j)))
@table(nx)
def vx(i: Nat) -> Real:
    return hgt / 2 * (1 - cos(th(nx, i)))
@table(ny)
def vy(j: Nat) -> Real:
    return 1 - cos(th(ny, j))
# The integrand of the Lagrangian if the three residuals are below eta, and otherwise a penalty that spoils the sum.
def leaf(i: Nat, j: Nat, z0: Real, y1: Real, z2: Real, y3: Real, z4: Real, y5: Real, z6: Real) -> Real:
    z1 = y1 * sx(i)
    W = vx(i) * vy(j) + kap * z0 ** 2 - mu
    uu = z1 ** 2
    pw = z0 * z2
    res = (abs(W * z0 + four * z4) + abs(W * z1 + four * (y5 * sx(i)))
        + abs(W * z2 + z0 * (kap * (2 * pw - uu - (y3 * sy(j)) ** 2) - lam2) + four * z6))
    val = W * (uu - pw)
    return val if res <= eta and -cap <= val else 3 * cap * (nx * ny)
@table(2, 19, 19)
def cheb1(s: Nat, o: Nat, q: Nat) -> Real:
    return trim(cheb(nx, 64, o, q), big ** s * nu ** (q * 64))
@table(2, 5, 5)
def cheb6(s: Nat, o: Nat, q: Nat) -> Real:
    return trim(cheb(ny, 256, o, q), big ** s)
def total() -> Real:
    def node1(t1: Nat) -> Real:
        o1 = 0 + 1 * t1
        @table(N + 1, 7, 64)
        def a1(l: Nat, f: Nat, j: Nat) -> Real:
            return chop(f, sum(cheb1(min(f // 3, 1), o1, q) * ((cc(f, q * 64 + j, l) if q * 64 + j < N + 1 else 0) - (cc(f, (q + 2) * 64 - j, l) if (q + 2) * 64 - j < N + 1 else 0)) for q in range(19)))
        @table(N + 1, 7, 32)
        def p2(l: Nat, f: Nat, j: Nat) -> Real:
            return chop(f, twx(min(f // 3, 1), 32 * (4 * o1 + 1)) * a1(l, f, 32 + j))
        def node2(t2: Nat) -> Real:
            o2 = o1 + 19 * t2
            @table(N + 1, 7, 32)
            def a2(l: Nat, f: Nat, j: Nat) -> Real:
                return (a1(l, f, j) - (0 if j == 0 else a1(l, f, 64 - j))) + p2(l, f, j) if t2 == 0 else (a1(l, f, j) - (0 if j == 0 else a1(l, f, 64 - j))) - p2(l, f, j)
            @table(N + 1, 7, 16)
            def p3(l: Nat, f: Nat, j: Nat) -> Real:
                return chop(f, twx(min(f // 3, 1), 16 * (4 * o2 + 1)) * a2(l, f, 16 + j))
            def node3(t3: Nat) -> Real:
                o3 = o2 + 38 * t3
                @table(N + 1, 7, 16)
                def a3(l: Nat, f: Nat, j: Nat) -> Real:
                    return (a2(l, f, j) - (0 if j == 0 else a2(l, f, 32 - j))) + p3(l, f, j) if t3 == 0 else (a2(l, f, j) - (0 if j == 0 else a2(l, f, 32 - j))) - p3(l, f, j)
                @table(N + 1, 7, 8)
                def p4(l: Nat, f: Nat, j: Nat) -> Real:
                    return chop(f, twx(min(f // 3, 1), 8 * (4 * o3 + 1)) * a3(l, f, 8 + j))
                def node4(t4: Nat) -> Real:
                    o4 = o3 + 76 * t4
                    @table(N + 1, 7, 8)
                    def a4(l: Nat, f: Nat, j: Nat) -> Real:
                        return (a3(l, f, j) - (0 if j == 0 else a3(l, f, 16 - j))) + p4(l, f, j) if t4 == 0 else (a3(l, f, j) - (0 if j == 0 else a3(l, f, 16 - j))) - p4(l, f, j)
                    @table(N + 1, 7, 4)
                    def pa(l: Nat, f: Nat, j: Nat) -> Real:
                        return chop(f, twx(min(f // 3, 1), 4 * (4 * o4 + 1)) * a4(l, f, 4 + j))
                    @table(2, N + 1, 7, 4)
                    def ba(b: Nat, l: Nat, f: Nat, j: Nat) -> Real:
                        return (a4(l, f, j) - (0 if j == 0 else a4(l, f, 8 - j))) + pa(l, f, j) if b == 0 else (a4(l, f, j) - (0 if j == 0 else a4(l, f, 8 - j))) - pa(l, f, j)
                    @table(2, N + 1, 7, 2)
                    def pb(b: Nat, l: Nat, f: Nat, j: Nat) -> Real:
                        return chop(f, twx(min(f // 3, 1), 2 * (4 * (o4 + 152 * b) + 1)) * ba(b, l, f, 2 + j))
                    @table(2, 2, N + 1, 7, 2)
                    def bb(b: Nat, c: Nat, l: Nat, f: Nat, j: Nat) -> Real:
                        return (ba(b, l, f, j) - (0 if j == 0 else ba(b, l, f, 4 - j))) + pb(b, l, f, j) if c == 0 else (ba(b, l, f, j) - (0 if j == 0 else ba(b, l, f, 4 - j))) - pb(b, l, f, j)
                    @table(2, 2, N + 1, 7, 1)
                    def pc(b: Nat, c: Nat, l: Nat, f: Nat, j: Nat) -> Real:
                        return chop(f, twx(min(f // 3, 1), 1 * (4 * ((o4 + 152 * b) + 304 * c) + 1)) * bb(b, c, l, f, 1 + j))
                    def node5(t5: Nat) -> Real:
                        o5 = o4 + 152 * t5
                        @table(N + 1, 7, 1)
                        def a5(l: Nat, f: Nat, j: Nat) -> Real:
                            return (bb(t5 % 2, t5 // 2 % 2, l, f, j) - (0 if j == 0 else bb(t5 % 2, t5 // 2 % 2, l, f, 2 - j))) + pc(t5 % 2, t5 // 2 % 2, l, f, j) if t5 // 4 == 0 else (bb(t5 % 2, t5 // 2 % 2, l, f, j) - (0 if j == 0 else bb(t5 % 2, t5 // 2 % 2, l, f, 2 - j))) - pc(t5 % 2, t5 // 2 % 2, l, f, j)
                        def node6(t6: Nat) -> Real:
                            o6 = 0 + 1 * t6
                            @table(7, 256)
                            def a6(f: Nat, j: Nat) -> Real:
                                return cut(f, sum(cheb6(min(f // 3, 1), o6, q) * ((a5(q * 256 + j, f, 0) if q * 256 + j < N + 1 else 0) - (a5((q + 2) * 256 - j, f, 0) if (q + 2) * 256 - j < N + 1 else 0)) for q in range(5)))
                            @table(7, 128)
                            def p7(f: Nat, j: Nat) -> Real:
                                return cut(f, twy(min(f // 3, 1), 128 * (4 * o6 + 1)) * a6(f, 128 + j))
                            def node7(t7: Nat) -> Real:
                                o7 = o6 + 5 * t7
                                @table(7, 128)
                                def a7(f: Nat, j: Nat) -> Real:
                                    return (a6(f, j) - (0 if j == 0 else a6(f, 256 - j))) + p7(f, j) if t7 == 0 else (a6(f, j) - (0 if j == 0 else a6(f, 256 - j))) - p7(f, j)
                                @table(7, 64)
                                def p8(f: Nat, j: Nat) -> Real:
                                    return cut(f, twy(min(f // 3, 1), 64 * (4 * o7 + 1)) * a7(f, 64 + j))
                                def node8(t8: Nat) -> Real:
                                    o8 = o7 + 10 * t8
                                    @table(7, 64)
                                    def a8(f: Nat, j: Nat) -> Real:
                                        return (a7(f, j) - (0 if j == 0 else a7(f, 128 - j))) + p8(f, j) if t8 == 0 else (a7(f, j) - (0 if j == 0 else a7(f, 128 - j))) - p8(f, j)
                                    @table(7, 32)
                                    def p9(f: Nat, j: Nat) -> Real:
                                        return cut(f, twy(min(f // 3, 1), 32 * (4 * o8 + 1)) * a8(f, 32 + j))
                                    def node9(t9: Nat) -> Real:
                                        o9 = o8 + 20 * t9
                                        @table(7, 32)
                                        def a9(f: Nat, j: Nat) -> Real:
                                            return (a8(f, j) - (0 if j == 0 else a8(f, 64 - j))) + p9(f, j) if t9 == 0 else (a8(f, j) - (0 if j == 0 else a8(f, 64 - j))) - p9(f, j)
                                        @table(7, 16)
                                        def p10(f: Nat, j: Nat) -> Real:
                                            return cut(f, twy(min(f // 3, 1), 16 * (4 * o9 + 1)) * a9(f, 16 + j))
                                        … (36 more lines like those above)
                                                                return (a13(f, j) - (0 if j == 0 else a13(f, 2 - j))) + p14(f, j) if t14 == 0 else (a13(f, j) - (0 if j == 0 else a13(f, 2 - j))) - p14(f, j)
                                                            return leaf(o5, o14, a14(0, 0), a14(1, 0), a14(2, 0), a14(3, 0), a14(4, 0), a14(5, 0), a14(6, 0))
                                                        return sum(node14(t) for t in range(2))
                                                    return sum(node13(t) for t in range(2))
                                                return sum(node12(t) for t in range(2))
                                            return sum(node11(t) for t in range(2))
                                        return sum(node10(t) for t in range(2))
                                    return sum(node9(t) for t in range(2))
                                return sum(node8(t) for t in range(2))
                            return sum(node7(t) for t in range(2))
                        return sum(node6(t) for t in range(5))
                    return sum(node5(t) for t in range(8))
                return sum(node4(t) for t in range(2))
            return sum(node3(t) for t in range(2))
        return sum(node2(t) for t in range(2))
    return sum(node1(t * 7 + b) if t * 7 + b < 19 else 0 for t in range(3) for b in range(7))

grid = total()
assert grid <= cap * (nx * ny)

# The error estimates.
eps0 = 1.01 * (eta + max(wide1, max(wide2, wide3)) / sqrt(decay))
assert 0 <= eps0 and eta ** 2 + wide1 ** 2 / decay <= eps0 ** 2 and eta ** 2 + wide2 ** 2 / decay <= eps0 ** 2 and eta ** 2 + wide3 ** 2 / decay <= eps0 ** 2
eps = max(amp * eps0, abs((amp / pi) ** 2 * (overlap(1, 1) - overlap(2, 0))))
Mx = amp * max(top(0), max(top(1), top(2)))
Vm = abs(hgt / 2) * (real(1) + 1) ** 2
Gx = Vm + abs(kap) * top(0) ** 2 + abs(mu)
def e1(S: Real) -> Real:
    return 4 * (Mx / (amp * least)) ** 2 * eps * (S / (amp * least) + 1)
def e2(S: Real) -> Real:
    return g * (S + Mx) * e1(S) * (1 + 2 * Mx) + 2 * eps
def e3(S: Real) -> Real:
    return S * e2(S) + (Gx + 1) * e1(S) + eps
assert e1(2 + 8 * Vm + 2 * g) <= 1 and 4 * e3(2 + 8 * Vm + 2 * g) <= amp * least and e1(2 * Mx) <= 1
second = ((2 * g * Mx ** 2 + abs(lam)) * e1(2 * Mx) ** 2 + Mx * e1(2 * Mx) * e2(2 * Mx) + eps * (e1(2 * Mx) + e2(2 * Mx))
    + 2 * (2 * Mx / (amp * least / 2)) ** 2 * (eps + Mx * e2(2 * Mx) + 2 * e3(2 * Mx)) ** 2)
aliasing = (amp / pi) ** 2 * (wideV / decay)
value = 1 + (amp / pi) ** 2 * (grid / (nx * ny) + four * (sum(wt(k) * wt(l) * co(1, k, l) * (co(5, k, l) - k * co(0, k, l))
    for l in range(N + 1) for k in range(N + 1)) - overlap(2, 4)))
assert 0.853758394974910357957243…(2455 characters) <= value - (aliasing + second) and value + (aliasing + second) < 0.853758394974910357957243…(2455 characters)
```

The certificate's arrays, by value or by size: prime = [65183, 65089, 64609, 64513, 64319, 64223, 64033, 63841, 63839, 63743]; point: 10 × 621; tile: 74 × 2; tileindex: 32 × 32; constant: 10 × 3; field: 10 × 3 × 101; extent: 98 × 2 × 621; reach: 99 × 1196; stencil: 232; stenciltotal: 232; stencilcount: 16 × 2790; lowdigit: 99 × 48828; middigit: 99 × 48828; highdigit: 99 × 48828; firstlimb: 1195; size = [1195, 1216, 1280, 8, 4, 3].

## Proof

Comments that start with `-->` or `/->` are Lean's own output: what is new in the first goal and its hypotheses before the next tactic, apart from very long entries. In them, … is a subterm that hasn't changed since that goal or hypothesis was last shown.

```lean
/-! ## 1. The algebra of smooth periodic functions, and the inequalities of Sobolev and Poincaré -/
noncomputable section
namespace GP
open MeasureTheory Filter Topology

def SP : Subalgebra ℝ (Plane → ℝ) where
  carrier := {f | IsPeriodic f}
  mul_mem' {f g} hf hg := ⟨hf.1.mul hg.1, fun r k => by simp [hf.2 r k, hg.2 r k]⟩
  add_mem' {f g} hf hg := ⟨hf.1.add hg.1, fun r k => by simp [hf.2 r k, hg.2 r k]⟩
  algebraMap_mem' c := ⟨contDiff_const, fun _ _ => rfl⟩

def A : Type := SP
instance : CommRing A := inferInstanceAs (CommRing SP)
instance : Algebra ℝ A := inferInstanceAs (Algebra ℝ SP)
@[coe] def A.fn (f : A) : Plane → ℝ := Subtype.val f
instance : CoeFun A (fun _ => Plane → ℝ) := ⟨A.fn⟩
def mk (f : Plane → ℝ) (h : IsPeriodic f) : A := (⟨f, h⟩ : SP)
def C : ℝ →+* A := algebraMap ℝ A
lemma A.per (f : A) : IsPeriodic f := Subtype.property f
@[ext] lemma A.ext {f g : A} (h : ∀ r, f r = g r) : f = g := Subtype.ext (funext h)
@[simp] lemma mk_ap (f h) : (mk f h).fn = f := rfl
@[simp] lemma add_ap (f g : A) (r) : (f + g) r = f r + g r := rfl
@[simp] lemma sub_ap (f g : A) (r) : (f - g) r = f r - g r := rfl
@[simp] lemma mul_ap (f g : A) (r) : (f * g) r = f r * g r := rfl
@[simp] lemma neg_ap (f : A) (r) : (-f) r = -f r := rfl
@[simp] lemma pow_ap (f : A) (n : ℕ) (r) : (f ^ n) r = f r ^ n := rfl
@[simp] lemma one_ap (r) : (1 : A) r = 1 := rfl
@[simp] lemma zero_ap (r) : (0 : A) r = 0 := rfl
@[simp] lemma two_ap (r) : (2 : A) r = 2 := rfl
@[simp] lemma C_ap (c r) : (C c) r = c := rfl
@[simp] lemma sum_ap {ι} (s : Finset ι) (f : ι → A) (r) : (∑ i ∈ s, f i) r = ∑ i ∈ s, f i r := by
  classical
  induction s using Finset.induction <;> simp [*]
lemma smul_C (c : ℝ) (f : A) : c • f = C c * f := Algebra.smul_def _ _
@[fun_prop] lemma A.cont (f : A) : Continuous f.fn := f.per.1.continuous
lemma A.diff (f : A) : Differentiable ℝ f.fn := f.per.1.differentiable (by simp)

def d (i : Fin 2) (f : A) : A := mk (fun r => fderiv ℝ f r (Pi.single i 1))
  ⟨(f.per.1.fderiv_right (by simp)).clm_apply contDiff_const, fun r k => by
    --> ⊢ (fun r => (fderiv ℝ (↑f) r) (Pi.single i 1)) (r + Pi.single k 1) = (fun r => (fderiv ℝ (↑f) r) (Pi.single i 1)) r
    simp only [← fderiv_comp_add_right, f.per.2]⟩
lemma d_ap (i f r) : d i f r = fderiv ℝ f r (Pi.single i 1) := rfl
@[simp] lemma d_add (i f g) : d i (f + g) = d i f + d i g := by
  ext r; /-> r : Plane  ⊢ ↑(d i (f + g)) r = ↑(d i f + d i g) r -/ exact congrArg (· (Pi.single i 1)) (fderiv_add (f.diff r) (g.diff r))
@[simp] lemma d_mul (i f g) : d i (f * g) = f * d i g + g * d i f := by
  ext r; /-> r : Plane  ⊢ ↑(d i (f * g)) r = ↑(f * d i g + g * d i f) r -/ exact congrArg (· (Pi.single i 1)) (fderiv_mul (f.diff r) (g.diff r))
@[simp] lemma d_C (i c) : d i (C c) = 0 := by
  ext r; /-> r : Plane  ⊢ ↑(d i (C c)) r = ↑0 r -/ exact congrArg (· (Pi.single i 1)) (fderiv_const_apply (𝕜 := ℝ) (x := r) c)
@[simp] lemma d_one (i) : d i 1 = 0 := d_C i 1
@[simp] lemma d_zero (i) : d i 0 = 0 := d_C i 0
def dL (i : Fin 2) : A →ₗ[ℝ] A := ⟨⟨d i, d_add i⟩, fun c f => by simp [smul_C]⟩
@[simp] lemma d_sub (i f g) : d i (f - g) = d i f - d i g := (dL i).map_sub f g
@[simp] lemma d_neg (i f) : d i (-f) = -d i f := (dL i).map_neg f
lemma d_sum {ι} (i) (s : Finset ι) (f : ι → A) : d i (∑ j ∈ s, f j) = ∑ j ∈ s, d i (f j) :=
  map_sum (dL i) f s
def lap (f : A) : A := d 0 (d 0 f) + d 1 (d 1 f)
def gs (f : A) : A := d 0 f ^ 2 + d 1 f ^ 2

lemma d_comm (i j f) : d i (d j f) = d j (d i f) := by
  ext r
  --> r : Plane  ⊢ ↑(d i (d j f)) r = ↑(d j (d i f)) r
  have h : Differentiable ℝ (fderiv ℝ f.fn) :=
    (f.per.1.fderiv_right (m := (⊤ : ℕ∞)) (by simp)).differentiable (by simp)
  have e : ∀ i j, d i (d j f) r = fderiv ℝ (fderiv ℝ f.fn) r (Pi.single i 1) (Pi.single j 1) := by
    intro i j
    change fderiv ℝ (fun r => fderiv ℝ f.fn r (Pi.single j 1)) r (Pi.single i 1) = _
    --> ⊢ (fderiv ℝ (fun r => (fderiv ℝ (↑f) r) (Pi.single j 1)) r) (Pi.single i 1) = …
    simp [fderiv_clm_apply (h r) (differentiableAt_const _)]
  rw [e, e]
  --> ⊢ ((fderiv ℝ (fderiv ℝ ↑f) r) (Pi.single i 1)) (Pi.single j 1) = ((fderiv ℝ (fderiv ℝ ↑f) r) (Pi.single j 1)) (Pi.single i 1)
  exact f.per.1.contDiffAt.isSymmSndFDerivAt (by simp; exact WithTop.coe_le_coe.2 le_top) _ _

lemma hd0 (f : A) (x y : ℝ) : HasDerivAt (fun x => f ![x, y]) (d 0 f ![x, y]) x := by
  refine (f.diff _).hasFDerivAt.comp_hasDerivAt (f := fun x => ![x, y]) x (hasDerivAt_pi.2 fun i => ?_)
  --> i : Fin (Nat.succ 0).succ  ⊢ HasDerivAt (fun x => ![x, y] i) (Pi.single 0 1 i) x
  fin_cases i
  --> ⊢ HasDerivAt (fun x => ![x, y] ((fun i => i) ⟨0, ⋯⟩)) (Pi.single 0 1 ((fun i => i) ⟨0, ⋯⟩)) x
  · exact hasDerivAt_id x
  --> ⊢ HasDerivAt (fun x => ![x, y] ((fun i => i) ⟨1, ⋯⟩)) (Pi.single 0 1 ((fun i => i) ⟨1, ⋯⟩)) x
  · exact hasDerivAt_const x y
lemma hd1 (f : A) (x y : ℝ) : HasDerivAt (fun y => f ![x, y]) (d 1 f ![x, y]) y := by
  refine (f.diff _).hasFDerivAt.comp_hasDerivAt (f := fun y => ![x, y]) y (hasDerivAt_pi.2 fun i => ?_)
  --> i : Fin (Nat.succ 0).succ  ⊢ HasDerivAt (fun x_1 => ![x, x_1] i) (Pi.single 1 1 i) y
  fin_cases i
  --> ⊢ HasDerivAt (fun x_1 => ![x, x_1] ((fun i => i) ⟨0, ⋯⟩)) (Pi.single 1 1 ((fun i => i) ⟨0, ⋯⟩)) y
  · exact hasDerivAt_const y x
  --> ⊢ HasDerivAt (fun x_1 => ![x, x_1] ((fun i => i) ⟨1, ⋯⟩)) (Pi.single 1 1 ((fun i => i) ⟨1, ⋯⟩)) y
  · exact hasDerivAt_id y

lemma eta (r : Plane) : ![r 0, r 1] = r := by ext i; /-> i : Fin (Nat.succ 0).succ  ⊢ ![r 0, r 1] i = r i -/ fin_cases i <;> rfl
def fr (r : Plane) : Plane := fun i => Int.fract (r i)
lemma fr_mem (r) : fr r ∈ cell := ⟨fun i => Int.fract_nonneg (r i), fun i => (Int.fract_lt_one (r i)).le⟩
lemma fr_eq (f : A) (r) : f (fr r) = f r := by
  have h : ∀ k, Function.Periodic f.fn (Pi.single k 1) := fun k r => f.per.2 r k
  rw [← (h 0).sub_zsmul_eq (x := r) ⌊r 0⌋, ← (h 1).sub_zsmul_eq (x := r - _) ⌊r 1⌋]
  --> ⊢ ↑f (fr r) = ↑f (r - ⌊r 0⌋ • Pi.single 0 1 - ⌊r 1⌋ • Pi.single 1 1)
  congr 1; ext i; /-> i : Fin 2  ⊢ fr r i = (r - ⌊r 0⌋ • Pi.single 0 1 - ⌊r 1⌋ • Pi.single 1 1) i -/ fin_cases i <;> simp [fr]

def I (f : A) : ℝ := ∫ r in cell, f r
lemma A.int (f : A) : IntegrableOn f.fn cell := f.cont.integrableOn_Icc
lemma vol_cell : volume cell = 1 := by simp [cell, Real.volume_Icc_pi]
@[simp] lemma I_add (f g) : I (f + g) = I f + I g := integral_add f.int g.int
@[simp] lemma I_sub (f g) : I (f - g) = I f - I g := integral_sub f.int g.int
@[simp] lemma I_neg (f) : I (-f) = -I f := integral_neg _
@[simp] lemma I_Cmul (c f) : I (C c * f) = c * I f := integral_const_mul _ _
@[simp] lemma I_C (c) : I (C c) = c := by simp [I, Measure.real, vol_cell]
@[simp] lemma I_one : I 1 = 1 := I_C 1
@[simp] lemma I_zero : I 0 = 0 := I_C 0
lemma I_sum {ι} (s : Finset ι) (f : ι → A) : I (∑ j ∈ s, f j) = ∑ j ∈ s, I (f j) :=
  map_sum (AddMonoidHom.mk' I I_add) f s
lemma I_mono {f g : A} (h : ∀ r, f r ≤ g r) : I f ≤ I g := integral_mono f.int g.int h
lemma I_nonneg {f : A} (h : ∀ r, 0 ≤ f r) : 0 ≤ I f := integral_nonneg h
lemma I_sq (f : A) : 0 ≤ I (f ^ 2) := I_nonneg fun r => sq_nonneg (f r)

lemma I_xy (f : A) : I f = ∫ x in (0:ℝ)..1, ∫ y in (0:ℝ)..1, f ![x, y] := by
  have h := ((volume_preserving_finTwoArrow ℝ).symm).setIntegral_preimage_emb
    (MeasurableEquiv.measurableEmbedding _) f.fn cell
  --> h : ∫ (x : ℝ × ℝ) in ⇑MeasurableEquiv.finTwoArrow.symm ⁻¹' cell, ↑f (MeasurableEquiv.finTwoArrow.symm x) = ∫ (y : Fin 2 → ℝ) in cell, ↑f y
  have e : (MeasurableEquiv.finTwoArrow (α := ℝ)).symm ⁻¹' cell = Set.Icc 0 1 ×ˢ Set.Icc 0 1 := by
    ext ⟨x, y⟩; /-> x y : ℝ  ⊢ (x, y) ∈ ⇑MeasurableEquiv.finTwoArrow.symm ⁻¹' cell ↔ (x, y) ∈ Set.Icc 0 1 ×ˢ Set.Icc 0 1 -/ simp [cell, Pi.le_def, Fin.forall_fin_two]
  rw [I, ← h, e, Measure.volume_eq_prod, setIntegral_prod]
  --> ⊢ ∫ (x : ℝ) (y : ℝ) in Set.Icc 0 1, ↑f (MeasurableEquiv.finTwoArrow.symm (x, y)) = …
  · simp only [intervalIntegral.integral_of_le zero_le_one, integral_Icc_eq_integral_Ioc]; /-> ⊢ ∫ (x : ℝ) (y : ℝ) in Set.Ioc 0 1, … = ∫ (x : ℝ) in Set.Ioc 0 1, ∫ (y : ℝ) in Set.Ioc 0 1, ↑f ![x, y] ∂volume ∂volume -/ rfl
  --> ⊢ IntegrableOn (fun x => ↑f (MeasurableEquiv.finTwoArrow.symm x)) (Set.Icc 0 1 ×ˢ Set.Icc 0 1) (volume.prod volume)
  · exact (show Continuous fun p : ℝ × ℝ => f ![p.1, p.2] by fun_prop).continuousOn.integrableOn_compact
      (isCompact_Icc.prod isCompact_Icc)
lemma I_yx (f : A) : I f = ∫ y in (0:ℝ)..1, ∫ x in (0:ℝ)..1, f ![x, y] := by
  rw [I_xy, intervalIntegral_intervalIntegral_swap]
  --> ⊢ IntegrableOn (Function.uncurry fun x y => ↑f ![x, y]) (Set.uIoc 0 1 ×ˢ Set.uIoc 0 1) volume
  exact ((show Continuous fun p : ℝ × ℝ => f ![p.1, p.2] by fun_prop).continuousOn.integrableOn_compact
      (isCompact_uIcc.prod isCompact_uIcc)).mono_set (Set.prod_mono Set.uIoc_subset_uIcc Set.uIoc_subset_uIcc)

lemma I_d (i f) : I (d i f) = 0 := by
  revert i; rw [Fin.forall_fin_two]; constructor
  --> ⊢ I (d 0 f) = 0
  · have : ∀ y, ∫ x in (0:ℝ)..1, d 0 f ![x, y] = 0 := fun y => by
      --> y : ℝ  ⊢ ∫ (x : ℝ) in 0..1, ↑(d 0 f) ![x, y] = 0
      rw [intervalIntegral.integral_eq_sub_of_hasDerivAt (fun x _ => hd0 f x y)
        (Continuous.intervalIntegrable (by fun_prop) _ _), ← f.per.2 ![0, y] 0, sub_eq_zero]
      --> ⊢ ↑f ![1, y] = ↑f (![0, y] + Pi.single 0 1)
      congr 1; ext i; /-> i : Fin (Nat.succ 1)  ⊢ ![1, y] i = (![0, y] + Pi.single 0 1) i -/ fin_cases i <;> simp
    simp [I_yx, this]
  --> ⊢ I (d 1 f) = 0
  · have : ∀ x, ∫ y in (0:ℝ)..1, d 1 f ![x, y] = 0 := fun x => by
      --> x : ℝ  ⊢ ∫ (y : ℝ) in 0..1, ↑(d 1 f) ![x, y] = 0
      rw [intervalIntegral.integral_eq_sub_of_hasDerivAt (fun y _ => hd1 f x y)
        (Continuous.intervalIntegrable (by fun_prop) _ _), ← f.per.2 ![x, 0] 1, sub_eq_zero]
      --> ⊢ ↑f ![x, 1] = ↑f (![x, 0] + Pi.single 1 1)
      congr 1; ext i; /-> i : Fin (Nat.succ 1)  ⊢ ![x, 1] i = (![x, 0] + Pi.single 1 1) i -/ fin_cases i <;> simp
    simp [I_xy, this]

/-- Integrands that differ by a divergence have the same integral. -/
lemma I_div {f g : A} (X Y : A) (h : f = g + d 0 X + d 1 Y) : I f = I g := by
  rw [h, I_add, I_add, I_d, I_d]; /-> ⊢ I g + 0 + 0 = I g -/ ring
lemma ibp (i f g) : I (f * d i g) = -I (d i f * g) := by
  have := I_d i (f * g); rw [d_mul, I_add, mul_comm g] at this; /-> this : I (f * d i g) + I (d i f * g) = 0 -/ linarith
lemma I_gs (f) : I (gs f) = -I (f * lap f) := by
  rw [← I_neg]; apply I_div (f * d 0 f) (f * d 1 f); simp only [gs, lap, d_mul]; /-> ⊢ d 0 f ^ 2 + d 1 f ^ 2 = -(f * (d 0 (d 0 f) + d 1 (d 1 f))) + (f * d 0 (d 0 f) + d 0 f * d 0 f) + (f * d 1 (d 1 f) + d 1 f * d 1 f) -/ ring

lemma osc {g g' : ℝ → ℝ} (hg : ∀ x, HasDerivAt g (g' x) x) (hc : Continuous g') {h : ℝ → ℝ}
    (hh : Continuous h) (hb : ∀ x, |g' x| ≤ h x) {x y : ℝ} (hx : x ∈ Set.Icc (0:ℝ) 1)
    (hy : y ∈ Set.Icc (0:ℝ) 1) : |g x - g y| ≤ ∫ t in (0:ℝ)..1, h t := by
  wlog hxy : y ≤ x generalizing x y
  --> this : ∀ {x y : ℝ}, x ∈ Set.Icc 0 1 → y ∈ Set.Icc 0 1 → y ≤ x → |g x - g y| ≤ ∫ (t : ℝ) in 0..1, h t
  --> hxy : ¬y ≤ x
  · rw [abs_sub_comm]; /-> ⊢ |g y - g x| ≤ ∫ (t : ℝ) in 0..1, h t -/ exact this hy hx (by linarith)
  --> hxy : y ≤ x
  rw [← intervalIntegral.integral_eq_sub_of_hasDerivAt (fun x _ => hg x) (hc.intervalIntegrable _ _)]
  --> ⊢ |∫ (y : ℝ) in y..x, g' y| ≤ ∫ (t : ℝ) in 0..1, h t
  refine (intervalIntegral.abs_integral_le_integral_abs hxy).trans <|
    (intervalIntegral.integral_mono hxy (hc.abs.intervalIntegrable _ _) (hh.intervalIntegrable _ _) hb).trans ?_
  --> ⊢ ∫ (u : ℝ) in y..x, h u ≤ ∫ (t : ℝ) in 0..1, h t
  exact intervalIntegral.integral_mono_interval hy.1 hxy hx.2
    (Eventually.of_forall fun t => (abs_nonneg _).trans (hb t)) (hh.intervalIntegrable _ _)

lemma int_le {g h : ℝ → ℝ} (a b : ℝ) (H : ∀ x ∈ Set.Icc (0:ℝ) 1, g x ≤ a * h x + b)
    (hg : Continuous g := by fun_prop) (hh : Continuous h := by fun_prop) :
    ∫ t in (0:ℝ)..1, g t ≤ a * (∫ t in (0:ℝ)..1, h t) + b := by
  refine (intervalIntegral.integral_mono_on zero_le_one (hg.intervalIntegrable _ _)
    (Continuous.intervalIntegrable (by fun_prop) _ _) H).trans ?_
  --> ⊢ ∫ (u : ℝ) in 0..1, a * h u + b ≤ (a * ∫ (t : ℝ) in 0..1, h t) + b
  rw [intervalIntegral.integral_add (Continuous.intervalIntegrable (by fun_prop) _ _) (by simp)]; /-> ⊢ (∫ (x : ℝ) in 0..1, a * h x) + ∫ (x : ℝ) in 0..1, b ≤ (a * ∫ (t : ℝ) in 0..1, h t) + b -/ simp

lemma sob1 {g g' : ℝ → ℝ} (hg : ∀ x, HasDerivAt g (g' x) x) (hc : Continuous g') {x : ℝ}
    (hx : x ∈ Set.Icc (0:ℝ) 1) : g x ^ 2 ≤ ∫ t in (0:ℝ)..1, (2 * g t ^ 2 + g' t ^ 2) := by
  have c : Continuous g := continuous_iff_continuousAt.2 fun x => (hg x).continuousAt
  have := int_le (g := fun _ => g x ^ 2) (h := fun t => g t ^ 2) 1 (∫ t in (0:ℝ)..1, (g t ^ 2 + g' t ^ 2)) fun y hy => by
    --> y : ℝ;  hy : y ∈ Set.Icc 0 1  ⊢ g x ^ 2 ≤ 1 * g y ^ 2 + ∫ (t : ℝ) in 0..1, g t ^ 2 + g' t ^ 2
    have := osc (fun x => (hg x).fun_mul (hg x)) (by fun_prop) (h := fun t => g t ^ 2 + g' t ^ 2) (by fun_prop)
      (fun t => abs_le.2 ⟨by nlinarith [sq_nonneg (g t + g' t)], by nlinarith [sq_nonneg (g t - g' t)]⟩) hx hy
    --> this : |g x * g x - g y * g y| ≤ ∫ (t : ℝ) in 0..1, g t ^ 2 + g' t ^ 2
    linarith [(abs_le.1 this).2]
  --> this : ∫ (t : ℝ) in 0..1, g x ^ 2 ≤ (1 * ∫ (t : ℝ) in 0..1, g t ^ 2) + ∫ (t : ℝ) in 0..1, g t ^ 2 + g' t ^ 2
  rw [one_mul, ← intervalIntegral.integral_add (Continuous.intervalIntegrable (by fun_prop) _ _)
    (Continuous.intervalIntegrable (by fun_prop) _ _)] at this
  --> this : ∫ (t : ℝ) in 0..1, g x ^ 2 ≤ ∫ (x : ℝ) in 0..1, g x ^ 2 + (g x ^ 2 + g' x ^ 2)
  simpa [two_mul, add_assoc] using this

lemma poi1 {g g' : ℝ → ℝ} (hg : ∀ x, HasDerivAt g (g' x) x) (hc : Continuous g') {x y : ℝ}
    (hx : x ∈ Set.Icc (0:ℝ) 1) (hy : y ∈ Set.Icc (0:ℝ) 1) : (g x - g y) ^ 2 ≤ ∫ t in (0:ℝ)..1, g' t ^ 2 := by
  have h1 := osc (fun t => (hg t).const_mul (2 * (g x - g y))) (by fun_prop) (h := fun t => 1 * g' t ^ 2 + (g x - g y) ^ 2) (by fun_prop)
      (fun t => abs_le.2 ⟨by nlinarith [sq_nonneg (g x - g y + g' t)], by nlinarith [sq_nonneg (g x - g y - g' t)]⟩) hx hy
  --> h1 : |2 * (g x - g y) * g x - 2 * (g x - g y) * g y| ≤ ∫ (t : ℝ) in 0..1, 1 * g' t ^ 2 + (g x - g y) ^ 2
  have h2 := int_le (g := fun t => 1 * g' t ^ 2 + (g x - g y) ^ 2) (h := fun t => g' t ^ 2) 1 _ fun _ _ => le_rfl
  --> h2 : ∫ (t : ℝ) in 0..1, 1 * g' t ^ 2 + (g x - g y) ^ 2 ≤ (1 * ∫ (t : ℝ) in 0..1, g' t ^ 2) + (g x - g y) ^ 2
  linarith [(abs_le.1 h1).2]

lemma sob2 (f : A) (r) : f r ^ 2 ≤ I (C 2 * (C 2 * f ^ 2 + d 1 f ^ 2) + (C 2 * d 0 f ^ 2 + d 1 (d 0 f) ^ 2)) := by
  have m := fr_mem r
  --> m : fr r ∈ cell
  rw [← fr_eq, ← eta (fr r), I_xy]
  --> ⊢ ↑f ![fr r 0, fr r 1] ^ 2 ≤ ∫ (x : ℝ) (y : ℝ) in 0..1, ↑… ![x, y]
  refine (sob1 (fun x => hd0 f x _) (by fun_prop) ⟨m.1 0, m.2 0⟩).trans ?_
  --> ⊢ ∫ (t : ℝ) in 0..1, 2 * ↑f ![t, fr r 1] ^ 2 + ↑(d 0 f) ![t, fr r 1] ^ 2 ≤ …
  refine intervalIntegral.integral_mono zero_le_one (Continuous.intervalIntegrable (by fun_prop) _ _)
    (Continuous.intervalIntegrable (by fun_prop) _ _) fun x => ?_
  --> x : ℝ  ⊢ 2 * ↑f ![x, fr r 1] ^ 2 + ↑(d 0 f) ![x, fr r 1] ^ 2 ≤ ∫ (y : ℝ) in 0..1, …
  have h1 := sob1 (hd1 f x) (by fun_prop) ⟨m.1 1, m.2 1⟩
  --> h1 : ↑f ![x, fr r 1] ^ 2 ≤ ∫ (t : ℝ) in 0..1, 2 * ↑f ![x, t] ^ 2 + ↑(d 1 f) ![x, t] ^ 2
  have h2 := sob1 (hd1 (d 0 f) x) (by fun_prop) ⟨m.1 1, m.2 1⟩
  --> h2 : ↑(d 0 f) ![x, fr r 1] ^ 2 ≤ ∫ (t : ℝ) in 0..1, 2 * ↑(d 0 f) ![x, t] ^ 2 + ↑(d 1 (d 0 f)) ![x, t] ^ 2
  simp only [add_ap, mul_ap, C_ap, pow_ap]
  --> ⊢ … ≤ ∫ (y : ℝ) in 0..1, 2 * (2 * ↑f ![x, y] ^ 2 + ↑(d 1 f) ![x, y] ^ 2) + (2 * ↑(d 0 f) ![x, y] ^ 2 + ↑(d 1 (d 0 f)) ![x, y] ^ 2)
  rw [intervalIntegral.integral_add (Continuous.intervalIntegrable (by fun_prop) _ _)
    (Continuous.intervalIntegrable (by fun_prop) _ _), intervalIntegral.integral_const_mul]
  --> ⊢ … ≤ (2 * ∫ (x_1 : ℝ) in 0..1, 2 * ↑f ![x, x_1] ^ 2 + ↑(d 1 f) ![x, x_1] ^ 2) + ∫ (x_1 : ℝ) in 0..1, 2 * ↑(d 0 f) ![x, x_1] ^ 2 + ↑(d 1 (d 0 f)) ![x, x_1] ^ 2
  linarith

lemma poi2 (f : A) : ∃ c, I ((f - C c) ^ 2) ≤ 2 * I (gs f) := by
  obtain ⟨z, hz, H⟩ := (isCompact_Icc (a := (0:ℝ)) (b := 1)).exists_isMinOn (by simp)
    (f := fun y => ∫ x in (0:ℝ)..1, (d 0 f ^ 2) ![x, y]) (Continuous.continuousOn (by fun_prop))
  --> z : ℝ;  hz : z ∈ Set.Icc 0 1
  --> H : IsMinOn (fun y => ∫ (x : ℝ) in 0..1, ↑(d 0 f ^ 2) ![x, y]) (Set.Icc 0 1) z
  have h0 := int_le (g := fun _ => ∫ x in (0:ℝ)..1, (d 0 f ^ 2) ![x, z])
    (h := fun y => ∫ x in (0:ℝ)..1, (d 0 f ^ 2) ![x, y]) 1 0 fun y hy => by simpa using H hy
  --> h0 : ∫ (t : ℝ) (x : ℝ) in 0..1, ↑(d 0 f ^ 2) ![x, z] ≤ (1 * ∫ (t : ℝ) (x : ℝ) in 0..1, ↑(d 0 f ^ 2) ![x, t]) + 0
  rw [← I_yx] at h0; simp at h0
  --> h0 : ∫ (x : ℝ) in 0..1, ↑(d 0 f) ![x, z] ^ 2 ≤ I (d 0 f ^ 2)
  use f ![0, z]
  --> ⊢ I ((f - C (↑f ![0, z])) ^ 2) ≤ 2 * I (gs f)
  have := int_le (g := fun x => ∫ y in (0:ℝ)..1, ((f - C (f ![0, z])) ^ 2) ![x, y])
    (h := fun x => ∫ y in (0:ℝ)..1, (d 1 f ^ 2) ![x, y]) 2 (2 * I (d 0 f ^ 2)) fun x hx => by
      --> x : ℝ;  hx : x ∈ Set.Icc 0 1
      --> ⊢ ∫ (y : ℝ) in 0..1, ↑((f - C (↑f ![0, z])) ^ 2) ![x, y] ≤ (2 * ∫ (y : ℝ) in 0..1, ↑(d 1 f ^ 2) ![x, y]) + 2 * I (d 0 f ^ 2)
      refine (int_le (h := id) 0 _ fun y hy => ?_).trans (by rw [zero_mul, zero_add])
      --> y : ℝ;  hy : y ∈ Set.Icc 0 1
      --> ⊢ ↑((f - C (↑f ![0, z])) ^ 2) ![x, y] ≤ 0 * id y + (… + 2 * I (d 0 f ^ 2))
      have h1 := poi1 (hd1 f x) (by fun_prop) hy hz
      --> h1 : (↑f ![x, y] - ↑f ![x, z]) ^ 2 ≤ ∫ (t : ℝ) in 0..1, ↑(d 1 f) ![x, t] ^ 2
      have h2 := poi1 (fun x => hd0 f x z) (by fun_prop) hx (y := 0) (by simp)
      --> h2 : (↑f ![x, z] - ↑f ![0, z]) ^ 2 ≤ ∫ (t : ℝ) in 0..1, ↑(d 0 f) ![t, z] ^ 2
      simp only [pow_ap, sub_ap, C_ap]
      --> ⊢ (↑f ![x, y] - ↑f ![0, z]) ^ 2 ≤ 0 * id y + ((2 * ∫ (y : ℝ) in 0..1, ↑(d 1 f) ![x, y] ^ 2) + 2 * I (d 0 f ^ 2))
      nlinarith [sq_nonneg (f ![x, y] - 2 * f ![x, z] + f ![0, z])]
  --> this : ∫ (t : ℝ) (y : ℝ) in 0..1, ↑((f - C (↑f ![0, z])) ^ 2) ![t, y] ≤ (2 * ∫ (t : ℝ) (y : ℝ) in 0..1, ↑(d 1 f ^ 2) ![t, y]) + 2 * I (d 0 f ^ 2)
  rw [← I_xy, ← I_xy] at this
  --> this : I ((f - C (↑f ![0, z])) ^ 2) ≤ 2 * I (d 1 f ^ 2) + 2 * I (d 0 f ^ 2)
  rw [gs, I_add]; /-> ⊢ I ((f - C (↑f ![0, z])) ^ 2) ≤ 2 * (I (d 0 f ^ 2) + I (d 1 f ^ 2)) -/ linarith

lemma I_null {f : A} (h : I (f ^ 2) = 0) (g) : I (f * g) = 0 := by
  have := discrim_le_zero (a := I (f ^ 2)) (b := 2 * I (f * g)) (c := I (g ^ 2)) fun t => by
    --> t : ℝ  ⊢ 0 ≤ I (f ^ 2) * (t * t) + 2 * I (f * g) * t + I (g ^ 2)
    have := I_sq (C t * f + g)
    --> this : 0 ≤ I ((C t * f + g) ^ 2)
    rw [show (C t * f + g) ^ 2 = C t * (C t * f ^ 2) + C t * (f * g + f * g) + g ^ 2 by ring] at this
    --> this : 0 ≤ I (C t * (C t * f ^ 2) + C t * (f * g + f * g) + g ^ 2)
    simp only [I_add, I_Cmul] at this; /-> this : 0 ≤ t * (t * I (f ^ 2)) + t * (I (f * g) + I (f * g)) + I (g ^ 2) -/ linarith
  --> this : discrim (I (f ^ 2)) (2 * I (f * g)) (I (g ^ 2)) ≤ 0
  rw [discrim, h] at this; /-> this : (2 * I (f * g)) ^ 2 - 4 * 0 * I (g ^ 2) ≤ 0 -/ nlinarith [sq_nonneg (I (f * g))]

@[reducible] def core : InnerProductSpace.Core ℝ A where
  inner f g := I (f * g)
  conj_inner_symm f g := by simp [mul_comm]
  re_inner_nonneg f := by simpa [sq] using I_sq f
  add_left f g h := by simp [add_mul]
  smul_left f g c := by simp [smul_C, mul_assoc]
  definite f h := by
    --> ⊢ f = 0
    have k : ∀ i (f : A), I (f ^ 2) = 0 → I (d i f ^ 2) = 0 := fun i f h => by
      --> h✝ : I (f✝ * f✝) = 0;  i : Fin 2;  h : I (f ^ 2) = 0  ⊢ I (d i f ^ 2) = 0
      rw [sq, ibp, mul_comm, I_null h, neg_zero]
    rw [← sq] at h
    --> h : I (f ^ 2) = 0
    ext r
    --> r : Plane  ⊢ ↑f r = ↑0 r
    simpa [h, k _ _ h, k _ _ (k _ _ h)] using sob2 f r
instance : NormedAddCommGroup A := core.toNormedAddCommGroup
instance : InnerProductSpace ℝ A := InnerProductSpace.ofCore core.toCore
lemma nsq (f : A) : ‖f‖ ^ 2 = I (f ^ 2) := by rw [← real_inner_self_eq_norm_sq, sq]; /-> ⊢ inner ℝ f f = I (f * f) -/ rfl
lemma cs_le (f g : A) : |I (f * g)| ≤ ‖f‖ * ‖g‖ := abs_real_inner_le_norm f g
lemma cs_le' {f g : A} {a b} (hf : ‖f‖ ≤ a) (hg : ‖g‖ ≤ b) : |I (f * g)| ≤ a * b :=
  (cs_le f g).trans (mul_le_mul hf hg (norm_nonneg _) ((norm_nonneg _).trans hf))
lemma norm_one_iff {f : A} : ‖f‖ = 1 ↔ I (f ^ 2) = 1 := by
  rw [← nsq, pow_eq_one_iff_of_nonneg (norm_nonneg _) two_ne_zero]
lemma norm_C (c) : ‖C c‖ = |c| := by
  rw [← sq_eq_sq₀ (norm_nonneg _) (abs_nonneg _), nsq, ← map_pow, I_C, sq_abs]

def Bd (f : A) (c : ℝ) : Prop := ∀ r, |f r| ≤ c
lemma Bd.nn {f c} (h : Bd f c) : 0 ≤ c := (abs_nonneg _).trans (h 0)
lemma Bd.mono {f a b} (h : Bd f a) (H : a ≤ b) : Bd f b := fun r => (h r).trans H
lemma Bd.add {f g a b} (h : Bd f a) (k : Bd g b) : Bd (f + g) (a + b) :=
  fun r => (abs_add_le _ _).trans (add_le_add (h r) (k r))
lemma Bd.sub {f g a b} (h : Bd f a) (k : Bd g b) : Bd (f - g) (a + b) :=
  fun r => (abs_sub _ _).trans (add_le_add (h r) (k r))
lemma Bd.mul {f g a b} (h : Bd f a) (k : Bd g b) : Bd (f * g) (a * b) := fun r => by
  --> ⊢ |↑(f * g) r| ≤ a * b
  rw [mul_ap, abs_mul]; /-> ⊢ |↑f r| * |↑g r| ≤ a * b -/ exact mul_le_mul (h r) (k r) (abs_nonneg _) h.nn
lemma Bd.sq {f a} (h : Bd f a) : Bd (f ^ 2) (a ^ 2) := by simpa only [pow_two] using h.mul h
lemma Bd.C (c) : Bd (C c) |c| := fun _ => le_rfl
lemma Bd.C' {c} (h : 0 ≤ c) : Bd (GP.C c) c := fun _ => (abs_of_nonneg h).le
lemma Bd.nmul {f g : A} {a b} (h : Bd f a) (k : ‖g‖ ≤ b) : ‖f * g‖ ≤ a * b := by
  refine le_trans ?_ (mul_le_mul_of_nonneg_left k h.nn)
  --> ⊢ ‖f * g‖ ≤ a * ‖g‖
  refine le_of_sq_le_sq ?_ (mul_nonneg h.nn (norm_nonneg _))
  --> ⊢ ‖f * g‖ ^ 2 ≤ (a * ‖g‖) ^ 2
  rw [nsq, mul_pow a, nsq, ← I_Cmul]
  --> ⊢ I ((f * g) ^ 2) ≤ I (GP.C (a ^ 2) * g ^ 2)
  refine I_mono fun r => ?_
  --> r : Plane  ⊢ ↑((f * g) ^ 2) r ≤ ↑(GP.C (a ^ 2) * g ^ 2) r
  simp only [pow_ap, mul_ap, C_ap, mul_pow]
  --> ⊢ ↑f r ^ 2 * ↑g r ^ 2 ≤ a ^ 2 * ↑g r ^ 2
  exact mul_le_mul_of_nonneg_right ((le_abs_self _).trans (h.sq r)) (sq_nonneg _)
lemma Bd.I {f a} (h : Bd f a) : |I f| ≤ a :=
  abs_le.2 ⟨(I_C _).symm.le.trans (I_mono fun r => (abs_le.1 (h r)).1),
    (I_mono (g := GP.C a) fun r => (abs_le.1 (h r)).2).trans (I_C _).le⟩

lemma gs_le (f : A) : ‖d 0 f‖ ^ 2 + ‖d 1 f‖ ^ 2 ≤ ‖f‖ * ‖lap f‖ := by
  rw [nsq, nsq, ← I_add, ← gs, I_gs]; /-> ⊢ -I (f * lap f) ≤ ‖f‖ * ‖lap f‖ -/ exact (neg_le_abs _).trans (cs_le _ _)
lemma d_le (i) (f : A) : ‖d i f‖ ≤ ‖f‖ + ‖lap f‖ := by
  have := gs_le f
  --> this : ‖d 0 f‖ ^ 2 + ‖d 1 f‖ ^ 2 ≤ ‖f‖ * ‖lap f‖
  have := mul_nonneg (norm_nonneg f) (norm_nonneg (lap f))
  --> this : 0 ≤ ‖f‖ * ‖lap f‖
  revert i; rw [Fin.forall_fin_two]
  --> ⊢ ‖d 0 f‖ ≤ ‖f‖ + ‖lap f‖ ∧ ‖d 1 f‖ ≤ ‖f‖ + ‖lap f‖
  constructor <;> refine le_of_sq_le_sq ?_ (by positivity) <;>
    nlinarith [sq_nonneg ‖f‖, sq_nonneg ‖lap f‖, sq_nonneg ‖d 0 f‖, sq_nonneg ‖d 1 f‖]
/-- Sobolev's inequality. -/
lemma sob (f : A) : Bd f (2 * (‖f‖ + ‖lap f‖)) := fun r => by
  --> ⊢ |↑f r| ≤ 2 * (‖f‖ + ‖lap f‖)
  have h := sob2 f r
  --> h : ↑f r ^ 2 ≤ I (C 2 * (C 2 * f ^ 2 + d 1 f ^ 2) + (C 2 * d 0 f ^ 2 + d 1 (d 0 f) ^ 2))
  have e : I (lap f ^ 2) = I (d 0 (d 0 f) ^ 2 + d 1 (d 1 f) ^ 2 + C 2 * d 1 (d 0 f) ^ 2) := by
    apply I_div (C 2 * d 0 f * d 1 (d 1 f)) (-(C 2 * d 0 f * d 1 (d 0 f)))
    --> ⊢ lap f ^ 2 = d 0 (d 0 f) ^ 2 + d 1 (d 1 f) ^ 2 + C 2 * d 1 (d 0 f) ^ 2 + d 0 (C 2 * d 0 f * d 1 (d 1 f)) + d 1 (-(C 2 * d 0 f * d 1 (d 0 f)))
    simp only [lap, d_mul, d_C, d_neg, d_comm 0 1]; simp only [map_ofNat]; /-> ⊢ (d 0 (d 0 f) + d 1 (d 1 f)) ^ 2 = d 0 (d 0 f) ^ 2 + d 1 (d 1 f) ^ 2 + 2 * d 1 (d 0 f) ^ 2 + (2 * d 0 f * d 1 (d 1 (d 0 f)) + d 1 (d 1 f) * (2 * d 0 (d 0 f) + d 0 f * 0)) + -(2 * d 0 f * d 1 (d 1 (d 0 f)) + d 1 (d 0 f) * (2 * d 1 (d 0 f) + d 0 f * 0)) -/ ring
  simp only [I_add, I_Cmul, ← nsq] at h e
  --> h : ↑f r ^ 2 ≤ 2 * (2 * ‖f‖ ^ 2 + ‖d 1 f‖ ^ 2) + (2 * ‖d 0 f‖ ^ 2 + ‖d 1 (d 0 f)‖ ^ 2)
  --> e : ‖lap f‖ ^ 2 = ‖d 0 (d 0 f)‖ ^ 2 + ‖d 1 (d 1 f)‖ ^ 2 + 2 * ‖d 1 (d 0 f)‖ ^ 2
  refine abs_le_of_sq_le_sq ?_ (by positivity)
  --> ⊢ ↑f r ^ 2 ≤ (2 * (‖f‖ + ‖lap f‖)) ^ 2
  nlinarith [gs_le f, mul_nonneg (norm_nonneg f) (norm_nonneg (lap f)), sq_nonneg ‖lap f‖,
    sq_nonneg ‖d 0 (d 0 f)‖, sq_nonneg ‖d 1 (d 1 f)‖]
/-- Poincaré's inequality, with a weight. -/
lemma poi {p : A} {m M : ℝ} (hm : 0 < m) (hp : ∀ r, m ≤ p r) (hM : Bd p M) (f : A) :
    ∃ c, ‖p * (f - C c)‖ ^ 2 ≤ 2 * (M / m) ^ 2 * I (p ^ 2 * gs f) := by
  obtain ⟨c, h⟩ := poi2 f
  --> c : ℝ;  h : I ((f - C c) ^ 2) ≤ 2 * I (gs f)
  have k : m ^ 2 * I (gs f) ≤ I (p ^ 2 * gs f) := by
    rw [← I_Cmul]; refine I_mono fun r => ?_
    --> r : Plane  ⊢ ↑(C (m ^ 2) * gs f) r ≤ ↑(p ^ 2 * gs f) r
    simp only [mul_ap, C_ap, pow_ap, gs, add_ap]; gcongr; /-> ⊢ m ≤ ↑p r -/ exact hp r
  rw [← nsq] at h
  --> h : ‖f - C c‖ ^ 2 ≤ 2 * I (gs f)
  use c
  --> ⊢ ‖p * (f - C c)‖ ^ 2 ≤ 2 * (M / m) ^ 2 * I (p ^ 2 * gs f)
  calc _ ≤ (M * ‖f - C c‖) ^ 2 := by gcongr; /-> ⊢ ‖p * (f - C c)‖ ≤ M * ‖f - C c‖ -/ exact hM.nmul le_rfl
    _ ≤ M ^ 2 * (2 * I (gs f)) := by rw [mul_pow]; /-> ⊢ M ^ 2 * ‖f - C c‖ ^ 2 ≤ M ^ 2 * (2 * I (gs f)) -/ gcongr
    _ = 2 * (M / m) ^ 2 * (m ^ 2 * I (gs f)) := by field_simp
    _ ≤ _ := by gcongr

lemma divide {p : A} (hp : ∀ r, 0 < p r) (f : A) : ∃ φ, f = p * φ :=
  ⟨mk (fun r => f r / p r) ⟨f.per.1.div p.per.1 fun r => (hp r).ne', fun r k => by simp only [f.per.2, p.per.2]⟩,
    by ext r; /-> r : Plane  ⊢ ↑f r = ↑(p * mk (fun r => ↑f r / ↑p r) ⋯) r -/ exact (mul_div_cancel₀ _ (hp r).ne').symm⟩

/-- Exchanges x and y. -/
def sw : A →+* A where
  toFun f := mk (fun r => f ![r 1, r 0]) ⟨f.per.1.comp (contDiff_pi.2 fun i => by
      --> ⊢ ContDiff ℝ ↑⊤ fun x => ![x 1, x 0] i
      fin_cases i
      --> ⊢ ContDiff ℝ ↑⊤ fun x => ![x 1, x 0] ((fun i => i) ⟨0, ⋯⟩)
      · exact contDiff_apply ℝ ℝ 1
      --> ⊢ ContDiff ℝ ↑⊤ fun x => ![x 1, x 0] ((fun i => i) ⟨1, ⋯⟩)
      · exact contDiff_apply ℝ ℝ 0), fun r k => by
    --> ⊢ (fun r => ↑f ![r 1, r 0]) (r + Pi.single k 1) = (fun r => ↑f ![r 1, r 0]) r
    simp only; rw [← f.per.2 ![r 1, r 0] (k + 1)]; congr 1; ext i; /-> i : Fin (Nat.succ 1)  ⊢ ![(r + Pi.single k 1) 1, (r + Pi.single k 1) 0] i = (![r 1, r 0] + Pi.single (k + 1) 1) i -/ fin_cases i <;> fin_cases k <;> simp⟩
  map_one' := rfl
  map_zero' := rfl
  map_add' _ _ := rfl
  map_mul' _ _ := rfl
lemma sw_ap (f r) : sw f r = f ![r 1, r 0] := rfl
@[simp] lemma sw_C (c) : sw (C c) = C c := rfl
lemma I_sw (f) : I (sw f) = I f := by rw [I_xy, I_yx f]; /-> ⊢ ∫ (x : ℝ) (y : ℝ) in 0..1, ↑(sw f) ![x, y] = ∫ (y : ℝ) (x : ℝ) in 0..1, ↑f ![x, y] -/ rfl
lemma sw_d0 (f) : sw (d 0 f) = d 1 (sw f) := by
  ext r; have := (hd0 f (r 1) (r 0)).unique (hd1 (sw f) (r 0) (r 1)); /-> r : Plane;  this : ↑(d 0 f) ![r 1, r 0] = ↑(d 1 (sw f)) ![r 0, r 1]  ⊢ ↑(sw (d 0 f)) r = ↑(d 1 (sw f)) r -/ rwa [eta] at this
lemma sw_d1 (f) : sw (d 1 f) = d 0 (sw f) := by
  ext r; have := (hd1 f (r 1) (r 0)).unique (hd0 (sw f) (r 0) (r 1)); rwa [eta] at this

end GP
end

/-! ## 2. A smooth solution of the Gross–Pitaevskii equation exists, as a limit of Galerkin minimisers -/
noncomputable section
namespace GP
open MeasureTheory Filter Topology

/-- Twice the energy, if `V` and `g` are twice the potential and the coupling. -/
def En (V : A) (g : ℝ) (ψ : A) : ℝ := I (gs ψ + V * ψ ^ 2) + g / 2 * I (ψ ^ 4)
def Wf (V : A) (g μ : ℝ) (ψ : A) : A := V + C g * ψ ^ 2 - C μ

lemma norm_to {S : Submodule ℝ A} {V g E} (H : ∀ φ ∈ S, I (φ ^ 2) = 1 → E ≤ En V g φ) {f} (hf : f ∈ S) :
    0 ≤ I (gs f + V * f ^ 2) * I (f ^ 2) + g / 2 * I (f ^ 4) - E * I (f ^ 2) ^ 2 := by
  by_cases h0 : f = 0
  --> h0 : f = 0
  · simp [h0]
  --> h0 : ¬f = 0
  obtain ⟨c, φ, h1, h2, rfl⟩ : ∃ c φ, φ ∈ S ∧ I (φ ^ 2) = 1 ∧ f = C c * φ :=
    ⟨‖f‖, ‖f‖⁻¹ • f, S.smul_mem _ hf, norm_one_iff.1 (norm_smul_inv_norm h0), by
      --> ⊢ f = C ‖f‖ * ‖f‖⁻¹ • f
      rw [← smul_C, smul_inv_smul₀ (norm_ne_zero_iff.2 h0)]⟩
  --> ⊢ 0 ≤ I (gs (C c * φ) + V * (C c * φ) ^ 2) * I ((C c * φ) ^ 2) + g / 2 * I ((C c * φ) ^ 4) - E * I ((C c * φ) ^ 2) ^ 2
  rw [show gs (C c * φ) + V * (C c * φ) ^ 2 = C c ^ 2 * (gs φ + V * φ ^ 2) by simp only [gs, d_mul, d_C]; /-> ⊢ (C c * d 0 φ + φ * 0) ^ 2 + (C c * d 1 φ + φ * 0) ^ 2 + V * (C c * φ) ^ 2 = C c ^ 2 * (d 0 φ ^ 2 + d 1 φ ^ 2 + V * φ ^ 2) -/ ring]
  --> ⊢ 0 ≤ I (C c ^ 2 * (gs φ + V * φ ^ 2)) * I ((C c * φ) ^ 2) + g / 2 * I ((C c * φ) ^ 4) - E * I ((C c * φ) ^ 2) ^ 2
  simp only [mul_pow, ← map_pow, I_Cmul, h2]
  --> ⊢ 0 ≤ c ^ 2 * I (gs φ + V * φ ^ 2) * (c ^ 2 * 1) + g / 2 * (c ^ 4 * I (φ ^ 4)) - E * ((c ^ 2) ^ 2 * 1 ^ 2)
  have := mul_le_mul_of_nonneg_left (H φ h1 h2) (show 0 ≤ c ^ 4 by positivity)
  --> this : c ^ 4 * E ≤ c ^ 4 * En V g φ
  unfold En at this; /-> this : c ^ 4 * E ≤ c ^ 4 * (I (gs φ + V * φ ^ 2) + g / 2 * I (φ ^ 4)) -/ linarith

lemma hd_I {F : ℝ → A} (a b c e f : A) (h : ∀ t, F t = a + C t * (b + C t * (c + C t * (e + C t * f)))) :
    HasDerivAt (fun t => I (F t)) (I b) 0 := by
  simp only [h, I_add, I_Cmul]
  --> ⊢ HasDerivAt (fun t => I a + t * (I b + t * (I c + t * (I e + t * I f)))) (I b) 0
  have k : DifferentiableAt ℝ (fun t => I b + t * (I c + t * (I e + t * I f))) 0 := by fun_prop
  exact (((hasDerivAt_id' (0:ℝ)).fun_mul k.hasDerivAt).const_add (I a)).congr_deriv (by simp)

lemma euler {S : Submodule ℝ A} {V g ψ} (hS : ψ ∈ S) (hn : I (ψ ^ 2) = 1)
    (H : ∀ φ ∈ S, I (φ ^ 2) = 1 → En V g ψ ≤ En V g φ) {φ} (hφ : φ ∈ S) :
    I (φ * (lap ψ - Wf V g (En V g ψ + g / 2 * I (ψ ^ 4)) ψ * ψ)) = 0 := by
  have h1 := hd_I (F := fun t => gs (ψ + C t * φ) + V * (ψ + C t * φ) ^ 2) (gs ψ + V * ψ ^ 2)
    (C 2 * (d 0 ψ * d 0 φ + d 1 ψ * d 1 φ + V * ψ * φ)) (gs φ + V * φ ^ 2) 0 0 fun t => by
      --> t : ℝ
      --> ⊢ gs (ψ + C t * φ) + V * (ψ + C t * φ) ^ 2 = gs ψ + V * ψ ^ 2 + C t * (C 2 * (d 0 ψ * d 0 φ + d 1 ψ * d 1 φ + V * ψ * φ) + C t * (gs φ + V * φ ^ 2 + C t * (0 + C t * 0)))
      simp only [gs, d_add, d_mul, d_C, map_ofNat]; /-> ⊢ (d 0 ψ + (C t * d 0 φ + φ * 0)) ^ 2 + (d 1 ψ + (C t * d 1 φ + φ * 0)) ^ 2 + V * (ψ + C t * φ) ^ 2 = d 0 ψ ^ 2 + d 1 ψ ^ 2 + V * ψ ^ 2 + C t * (2 * … + C t * (d 0 φ ^ 2 + d 1 φ ^ 2 + V * φ ^ 2 + C t * (0 + C t * 0))) -/ ring
  --> h1 : HasDerivAt (fun t => I (gs (ψ + C t * φ) + V * (ψ + C t * φ) ^ 2)) (I (C 2 * (d 0 ψ * d 0 φ + d 1 ψ * d 1 φ + V * ψ * φ))) 0
  have h2 := hd_I (F := fun t => (ψ + C t * φ) ^ 2) (ψ ^ 2) (C 2 * (ψ * φ)) (φ ^ 2) 0 0 fun t => by
      --> t : ℝ  ⊢ (ψ + C t * φ) ^ 2 = ψ ^ 2 + C t * (C 2 * (ψ * φ) + C t * (φ ^ 2 + C t * (0 + C t * 0)))
      simp only [map_ofNat]; /-> ⊢ (ψ + C t * φ) ^ 2 = ψ ^ 2 + C t * (2 * (ψ * φ) + C t * (φ ^ 2 + C t * (0 + C t * 0))) -/ ring
  --> h2 : HasDerivAt (fun t => I ((ψ + C t * φ) ^ 2)) (I (C 2 * (ψ * φ))) 0
  have h4 := hd_I (F := fun t => (ψ + C t * φ) ^ 4) (ψ ^ 4) (C 4 * (ψ ^ 3 * φ)) (6 * ψ ^ 2 * φ ^ 2)
    (4 * ψ * φ ^ 3) (φ ^ 4) fun t => by simp only [map_ofNat]; /-> t : ℝ  ⊢ (ψ + C t * φ) ^ 4 = ψ ^ 4 + C t * (4 * (ψ ^ 3 * φ) + C t * (6 * ψ ^ 2 * φ ^ 2 + C t * (4 * ψ * φ ^ 3 + C t * φ ^ 4))) -/ ring
  --> h4 : HasDerivAt (fun t => I ((ψ + C t * φ) ^ 4)) (I (C 4 * (ψ ^ 3 * φ))) 0
  have h := ((h1.fun_mul h2).fun_add (h4.const_mul (g / 2))).fun_sub ((h2.fun_pow 2).const_mul (En V g ψ))
  --> h : HasDerivAt (fun i => I (gs (ψ + C i * φ) + V * (ψ + C i * φ) ^ 2) * I ((ψ + C i * φ) ^ 2) + g / 2 * I ((ψ + C i * φ) ^ 4) - En V g ψ * I ((ψ + C i * φ) ^ 2) ^ 2) (I (C 2 * (d 0 ψ * d 0 φ + d 1 ψ * d 1 φ + V * ψ * φ)) * I ((ψ + C 0 * φ) ^ 2) + I (gs (ψ + C 0 * φ) + V * (ψ + C 0 * φ) ^ 2) * I (C 2 * (ψ * φ)) + g / 2 * I (C 4 * (ψ ^ 3 * φ)) - En V g ψ * (↑2 * I ((ψ + C 0 * φ) ^ 2) ^ (2 - 1) * I (C 2 * (ψ * φ)))) 0
  have k := IsLocalMin.hasDerivAt_eq_zero (Eventually.of_forall fun t => by
    --> t : ℝ
    --> ⊢ I (gs (ψ + C 0 * φ) + V * (ψ + C 0 * φ) ^ 2) * I ((ψ + C 0 * φ) ^ 2) + g / 2 * I ((ψ + C 0 * φ) ^ 4) - En V g ψ * I ((ψ + C 0 * φ) ^ 2) ^ 2 ≤ I (gs (ψ + C t * φ) + V * (ψ + C t * φ) ^ 2) * I ((ψ + C t * φ) ^ 2) + g / 2 * I ((ψ + C t * φ) ^ 4) - En V g ψ * I ((ψ + C t * φ) ^ 2) ^ 2
    refine le_trans ?_ (norm_to H (S.add_mem hS (smul_C t φ ▸ S.smul_mem t hφ)))
    --> ⊢ I (gs (ψ + C 0 * φ) + V * (ψ + C 0 * φ) ^ 2) * I ((ψ + C 0 * φ) ^ 2) + g / 2 * I ((ψ + C 0 * φ) ^ 4) - En V g ψ * I ((ψ + C 0 * φ) ^ 2) ^ 2 ≤ 0
    simp only [map_zero, zero_mul, add_zero, hn, En]; linarith) h
  --> k : I (C 2 * (d 0 ψ * d 0 φ + d 1 ψ * d 1 φ + V * ψ * φ)) * I ((ψ + C 0 * φ) ^ 2) + I (gs (ψ + C 0 * φ) + V * (ψ + C 0 * φ) ^ 2) * I (C 2 * (ψ * φ)) + g / 2 * I (C 4 * (ψ ^ 3 * φ)) - En V g ψ * (↑2 * I ((ψ + C 0 * φ) ^ 2) ^ (2 - 1) * I (C 2 * (ψ * φ))) = 0
  simp only [map_zero, zero_mul, add_zero, hn, I_Cmul] at k
  --> k : 2 * I … * 1 + I (gs ψ + V * ψ ^ 2) * (2 * I (ψ * φ)) + g / 2 * (4 * I (ψ ^ 3 * φ)) - En V g ψ * (↑2 * 1 ^ (2 - 1) * (2 * I (ψ * φ))) = 0
  generalize hμ : En V g ψ + g / 2 * I (ψ ^ 4) = μ
  --> μ : ℝ;  hμ : En V g ψ + g / 2 * I (ψ ^ 4) = μ  ⊢ I (φ * (lap ψ - Wf V g μ ψ * ψ)) = 0
  rw [I_div (g := C μ * (ψ * φ) - C g * (ψ ^ 3 * φ) - (d 0 ψ * d 0 φ + d 1 ψ * d 1 φ + V * ψ * φ))
    (φ * d 0 ψ) (φ * d 1 ψ) (by simp only [lap, Wf, d_mul]; /-> ⊢ φ * (d 0 (d 0 ψ) + d 1 (d 1 ψ) - (V + C g * ψ ^ 2 - C μ) * ψ) = C μ * (ψ * φ) - C g * (ψ ^ 3 * φ) - (d 0 ψ * d 0 φ + d 1 ψ * d 1 φ + V * ψ * φ) + (φ * d 0 (d 0 ψ) + d 0 ψ * d 0 φ) + (φ * d 1 (d 1 ψ) + d 1 ψ * d 1 φ) -/ ring)]
  --> ⊢ I (C μ * (ψ * φ) - C g * (ψ ^ 3 * φ) - (d 0 ψ * d 0 φ + d 1 ψ * d 1 φ + V * ψ * φ)) = 0
  simp only [I_sub, I_Cmul]
  --> ⊢ μ * I (ψ * φ) - g * I (ψ ^ 3 * φ) - I (d 0 ψ * d 0 φ + d 1 ψ * d 1 φ + V * ψ * φ) = 0
  subst hμ; unfold En at *; linear_combination (-1 / 2) * k

lemma galerkin (S : Submodule ℝ A) (hS : S.FG) (h1 : 1 ∈ S) (V g) :
    ∃ ψ ∈ S, I (ψ ^ 2) = 1 ∧ ∀ φ ∈ S, I (φ ^ 2) = 1 → En V g ψ ≤ En V g φ := by
  have : FiniteDimensional ℝ S := Module.Finite.iff_fg.2 hS
  have c : ∀ L : S →ₗ[ℝ] A, Continuous fun p : S × Plane => L p.1 p.2 := fun L => by
    --> L : ↥S →ₗ[ℝ] A  ⊢ Continuous fun p => ↑(L p.1) p.2
    let b := Module.finBasis ℝ S
    have e : ∀ p : S × Plane, L p.1 p.2 = ∑ i, b.coord i p.1 * L (b i) p.2 := fun p => by
      --> p : ↥S × Plane  ⊢ ↑(L p.1) p.2 = ∑ i, (b.coord i) p.1 * ↑(L (b i)) p.2
      conv_lhs => rw [← b.sum_repr p.1]
      --> ⊢ ↑(L (∑ i, (b.repr p.1) i • b i)) p.2 = ∑ i, (b.coord i) p.1 * ↑(L (b i)) p.2
      simp only [map_sum, map_smul, smul_C, sum_ap]; /-> ⊢ ∑ i, ↑(C ((b.repr p.1) i) * L (b i)) p.2 = ∑ i, (b.coord i) p.1 * ↑(L (b i)) p.2 -/ rfl
    simp only [e]
    --> ⊢ Continuous fun p => ∑ i, (b.coord i) p.1 * ↑(L (b i)) p.2
    exact continuous_finsetSum _ fun i _ =>
      ((b.coord i).continuous_of_finiteDimensional.comp continuous_fst).mul ((A.cont _).comp continuous_snd)
  have c0 : Continuous fun p : S × Plane => (p.1 : A) p.2 := c S.subtype
  have c1 : ∀ i, Continuous fun p : S × Plane => d i (p.1 : A) p.2 := fun i => c (dL i ∘ₗ S.subtype)
  have cI : ∀ F : S → A, (Continuous fun p : S × Plane => F p.1 p.2) → Continuous fun f => I (F f) :=
    fun F h => continuous_parametric_integral_of_continuous (f := fun f r => F f r) h isCompact_Icc
  have cE : Continuous fun f : S => En V g f := by
    unfold En
    --> ⊢ Continuous fun f => I (gs ↑f + V * ↑f ^ 2) + g / 2 * I (↑f ^ 4)
    refine (cI _ ?_).fun_add (continuous_const.fun_mul (cI _ ?_)) <;> simp only [gs, add_ap, mul_ap, pow_ap]
    --> ⊢ Continuous fun p => ↑(d 0 ↑p.1) p.2 ^ 2 + ↑(d 1 ↑p.1) p.2 ^ 2 + ↑V p.2 * ↑↑p.1 p.2 ^ 2
    · exact (((c1 0).fun_pow 2).fun_add ((c1 1).fun_pow 2)).fun_add (V.cont.snd'.fun_mul (c0.fun_pow 2))
    --> ⊢ Continuous fun p => ↑↑p.1 p.2 ^ 4
    · exact c0.fun_pow 4
  have m : ∀ f : S, f ∈ Metric.sphere (0 : S) 1 ↔ I ((f : A) ^ 2) = 1 := fun f => by
    --> f : ↥S  ⊢ f ∈ Metric.sphere 0 1 ↔ I (↑f ^ 2) = 1
    rw [mem_sphere_zero_iff_norm, ← norm_one_iff]; /-> ⊢ ‖f‖ = 1 ↔ ‖↑f‖ = 1 -/ rfl
  obtain ⟨ψ, hψ, H⟩ := (isCompact_sphere (0 : S) 1).exists_isMinOn ⟨⟨1, h1⟩, (m ⟨1, h1⟩).2 (by simp)⟩ cE.continuousOn
  --> ψ : ↥S;  hψ : ψ ∈ Metric.sphere 0 1;  H : IsMinOn (fun f => En V g ↑f) (Metric.sphere 0 1) ψ
  refine ⟨ψ, ψ.2, (m ψ).1 hψ, fun φ h k => ?_⟩
  --> φ : A;  h : φ ∈ S;  k : I (φ ^ 2) = 1  ⊢ En V g ↑ψ ≤ En V g φ
  have := isMinOn_iff.1 H ⟨φ, h⟩ ((m ⟨φ, h⟩).2 k)
  --> this : En V g ↑ψ ≤ En V g ↑⟨φ, h⟩
  exact this

/-- A finite-dimensional space that is closed under derivatives. -/
def Inv (S : Submodule ℝ A) : Prop := S.FG ∧ ∀ i, ∀ f ∈ S, d i f ∈ S
lemma Inv.lap {S} (h : Inv S) {f} (k : f ∈ S) : lap f ∈ S :=
  S.add_mem (h.2 _ _ (h.2 _ _ k)) (h.2 _ _ (h.2 _ _ k))
lemma Inv.sup {S T} (h : Inv S) (k : Inv T) : Inv (S ⊔ T) := ⟨h.1.sup k.1, fun i f hf => by
  --> ⊢ d i f ∈ S ⊔ T
  obtain ⟨a, ha, b, hb, rfl⟩ := Submodule.mem_sup.1 hf
  --> a : A;  ha : a ∈ S;  b : A;  hb : b ∈ T;  hf : a + b ∈ S ⊔ T  ⊢ d i (a + b) ∈ S ⊔ T
  rw [d_add]; /-> ⊢ d i a + d i b ∈ S ⊔ T -/ exact Submodule.add_mem_sup (h.2 _ _ ha) (k.2 _ _ hb)⟩
/-- The trigonometric polynomials. -/
def TP : Subalgebra ℝ A where
  carrier := {f | ∃ S, Inv S ∧ f ∈ S}
  add_mem' := fun ⟨S, h, a⟩ ⟨T, k, b⟩ => ⟨_, h.sup k, Submodule.add_mem_sup a b⟩
  mul_mem' := fun ⟨S, h, a⟩ ⟨T, k, b⟩ => ⟨S * T, ⟨h.1.mul k.1, fun i f hf => by
    --> ⊢ d i f ∈ S * T
    refine Submodule.mul_induction_on hf (fun a ha b hb => ?_) fun a b ha hb => ?_
    --> x✝¹ : a✝¹ ∈ {f | ∃ S, Inv S ∧ f ∈ S};  x✝ : b✝¹ ∈ {f | ∃ S, Inv S ∧ f ∈ S};  a✝ : a✝¹ ∈ S
    --> b✝ : b✝¹ ∈ T;  a : A;  ha : a ∈ S;  b : A;  hb : b ∈ T  ⊢ d i (a * b) ∈ S * T
    · rw [d_mul, mul_comm b]
      --> ⊢ a * d i b + d i a * b ∈ S * T
      exact add_mem (Submodule.mul_mem_mul ha (k.2 _ _ hb)) (Submodule.mul_mem_mul (h.2 _ _ ha) hb)
    --> x✝¹ : a✝¹ ∈ {f | ∃ S, Inv S ∧ f ∈ S};  x✝ : b✝¹ ∈ {f | ∃ S, Inv S ∧ f ∈ S};  a✝ : a✝¹ ∈ S
    --> b✝ : b✝¹ ∈ T;  a b : A;  ha : d i a ∈ S * T;  hb : d i b ∈ S * T  ⊢ d i (a + b) ∈ S * T
    · rw [d_add]; exact add_mem ha hb⟩, Submodule.mul_mem_mul a b⟩
  algebraMap_mem' c := ⟨Submodule.span ℝ {C c}, ⟨Submodule.fg_span_singleton _, fun i f hf => by
    --> ⊢ d i f ∈ ℝ ∙ C c
    obtain ⟨a, rfl⟩ := Submodule.mem_span_singleton.1 hf
    --> a : ℝ;  hf : a • C c ∈ ℝ ∙ C c  ⊢ d i (a • C c) ∈ ℝ ∙ C c
    simp [smul_C]⟩, Submodule.mem_span_singleton_self _⟩

/-- A plane wave. -/
def cs (k l : ℤ) (α : ℝ) : A := mk (fun r => Real.cos (k * (2 * Real.pi * r 0) + l * (2 * Real.pi * r 1) + α))
  ⟨by fun_prop, fun r i => by
    --> ⊢ (fun r => Real.cos (↑k * (2 * Real.pi * r 0) + ↑l * (2 * Real.pi * r 1) + α)) (r + Pi.single i 1) = (fun r => Real.cos (↑k * (2 * Real.pi * r 0) + ↑l * (2 * Real.pi * r 1) + α)) r
    fin_cases i
    --> ⊢ … (r + Pi.single ((fun i => i) ⟨0, ⋯⟩) 1) = …
    · refine Eq.trans ?_ (Real.cos_add_int_mul_two_pi _ k); refine congrArg Real.cos ?_; simp; /-> ⊢ ↑k * (2 * Real.pi * (r 0 + 1)) + ↑l * (2 * Real.pi * r 1) + α = … + α + ↑k * (2 * Real.pi) -/ ring
    --> ⊢ … (r + Pi.single ((fun i => i) ⟨1, ⋯⟩) 1) = …
    · refine Eq.trans ?_ (Real.cos_add_int_mul_two_pi _ l); refine congrArg Real.cos ?_; simp; /-> ⊢ ↑k * (2 * Real.pi * r 0) + ↑l * (2 * Real.pi * (r 1 + 1)) + α = … + α + ↑l * (2 * Real.pi) -/ ring⟩
lemma cs_ap (k l α r) : cs k l α r = Real.cos (k * (2 * Real.pi * r 0) + l * (2 * Real.pi * r 1) + α) := rfl
lemma d0_cs (k l α) : d 0 (cs k l α) = C (2 * Real.pi * k) * cs k l (α + Real.pi / 2) := by
  ext r
  --> r : Plane  ⊢ ↑(d 0 (cs k l α)) r = ↑(C (2 * Real.pi * ↑k) * cs k l (α + Real.pi / 2)) r
  have := (hd0 (cs k l α) (r 0) (r 1)).unique
    (((((hasDerivAt_id' (r 0)).const_mul (2 * Real.pi)).const_mul (k : ℝ)).add_const (l * (2 * Real.pi * r 1))).add_const α).cos
  --> this : ↑(d 0 (cs k l α)) ![r 0, r 1] = -Real.sin (↑k * (2 * Real.pi * r 0) + ↑l * (2 * Real.pi * r 1) + α) * (↑k * (2 * Real.pi * 1))
  rw [eta] at this; rw [this, mul_ap, cs_ap, ← add_assoc, Real.cos_add_pi_div_two, C_ap]; /-> this : ↑(d 0 (cs k l α)) r = …  ⊢ -Real.sin (↑k * (2 * Real.pi * r 0) + ↑l * (2 * Real.pi * r 1) + α) * (↑k * (2 * Real.pi * 1)) = 2 * Real.pi * ↑k * -Real.sin (↑k * (2 * Real.pi * r 0) + ↑l * (2 * Real.pi * r 1) + α) -/ ring
lemma d1_cs (k l α) : d 1 (cs k l α) = C (2 * Real.pi * l) * cs k l (α + Real.pi / 2) := by
  ext r
  --> r : Plane  ⊢ ↑(d 1 (cs k l α)) r = ↑(C (2 * Real.pi * ↑l) * cs k l (α + Real.pi / 2)) r
  have := (hd1 (cs k l α) (r 0) (r 1)).unique
    (((((hasDerivAt_id' (r 1)).const_mul (2 * Real.pi)).const_mul (l : ℝ)).const_add (k * (2 * Real.pi * r 0))).add_const α).cos
  --> this : ↑(d 1 (cs k l α)) ![r 0, r 1] = -Real.sin (↑k * (2 * Real.pi * r 0) + ↑l * (2 * Real.pi * r 1) + α) * (↑l * (2 * Real.pi * 1))
  rw [eta] at this; rw [this, mul_ap, cs_ap, ← add_assoc, Real.cos_add_pi_div_two, C_ap]; /-> this : ↑(d 1 (cs k l α)) r = …  ⊢ -Real.sin (↑k * (2 * Real.pi * r 0) + ↑l * (2 * Real.pi * r 1) + α) * (↑l * (2 * Real.pi * 1)) = 2 * Real.pi * ↑l * -Real.sin (↑k * (2 * Real.pi * r 0) + ↑l * (2 * Real.pi * r 1) + α) -/ ring
lemma cs_pi (k l α) : cs k l (α + Real.pi / 2 + Real.pi / 2) = -cs k l α := by
  ext r; rw [neg_ap, cs_ap, cs_ap, ← Real.cos_add_pi]; congr 1; /-> r : Plane  ⊢ ↑k * (2 * Real.pi * r 0) + ↑l * (2 * Real.pi * r 1) + (α + Real.pi / 2 + Real.pi / 2) = ↑k * (2 * Real.pi * r 0) + ↑l * (2 * Real.pi * r 1) + α + Real.pi -/ ring
lemma cs_TP (k l α) : cs k l α ∈ TP := by
  refine ⟨Submodule.span ℝ {cs k l α, cs k l (α + Real.pi / 2)}, ⟨Submodule.fg_span (by simp), fun i f hf => ?_⟩,
    Submodule.subset_span (by simp)⟩
  --> i : Fin 2;  f : A;  hf : f ∈ Submodule.span ℝ {cs k l α, cs k l (α + Real.pi / 2)}
  --> ⊢ d i f ∈ Submodule.span ℝ {cs k l α, cs k l (α + Real.pi / 2)}
  obtain ⟨a, b, rfl⟩ := Submodule.mem_span_pair.1 hf
  --> a b : ℝ
  --> hf : a • cs k l α + b • cs k l (α + Real.pi / 2) ∈ Submodule.span ℝ {cs k l α, cs k l (α + Real.pi / 2)}
  --> ⊢ d i (a • cs k l α + b • cs k l (α + Real.pi / 2)) ∈ Submodule.span ℝ {cs k l α, cs k l (α + Real.pi / 2)}
  obtain ⟨c, hc⟩ : ∃ c, ∀ α, d i (cs k l α) = C c * cs k l (α + Real.pi / 2) := by
    fin_cases i; /-> ⊢ ∃ c, ∀ (α : ℝ), d ((fun i => i) ⟨0, ⋯⟩) (cs k l α) = C c * cs k l (α + Real.pi / 2) -/ exacts [⟨_, d0_cs k l⟩, ⟨_, d1_cs k l⟩]
  refine Submodule.mem_span_pair.2 ⟨-b * c, a * c, ?_⟩
  --> ⊢ (-b * c) • cs k l α + (a * c) • cs k l (α + Real.pi / 2) = d i (a • cs k l α + b • cs k l (α + Real.pi / 2))
  simp only [smul_C, d_add, d_mul, d_C, hc, cs_pi, map_mul, map_neg]; /-> ⊢ -C b * C c * cs k l α + C a * C c * cs k l (α + Real.pi / 2) = C a * (C c * cs k l (α + Real.pi / 2)) + cs k l α * 0 + (C b * (C c * -cs k l α) + cs k l (α + Real.pi / 2) * 0) -/ ring

lemma TP_sep {r s : Plane} (h : ∀ f ∈ TP, f r = f s) (f : A) : f r = f s := by
  rw [← fr_eq f r, ← fr_eq f s]; congr 1; ext i
  --> i : Fin 2  ⊢ fr r i = fr s i
  have : Real.cos (2 * Real.pi * r i + -(2 * Real.pi * s i)) = 1 := by
    fin_cases i
    --> ⊢ Real.cos (2 * Real.pi * r ((fun i => i) ⟨0, ⋯⟩) + -(2 * Real.pi * s ((fun i => i) ⟨0, ⋯⟩))) = 1
    · simpa [cs_ap] using h _ (cs_TP 1 0 (-(2 * Real.pi * s 0)))
    --> ⊢ Real.cos (2 * Real.pi * r ((fun i => i) ⟨1, ⋯⟩) + -(2 * Real.pi * s ((fun i => i) ⟨1, ⋯⟩))) = 1
    · simpa [cs_ap] using h _ (cs_TP 0 1 (-(2 * Real.pi * s 1)))
  obtain ⟨n, hn⟩ := (Real.cos_eq_one_iff _).1 this
  --> n : ℤ;  hn : ↑n * (2 * Real.pi) = 2 * Real.pi * r i + -(2 * Real.pi * s i)
  exact Int.fract_eq_fract.2 ⟨n, mul_left_cancel₀ Real.two_pi_pos.ne' (by linarith)⟩

lemma TP_dense {R : A} (h : ∀ f ∈ TP, I (f * R) = 0) : R = 0 := by
  let X := Quot fun r s : Plane => ∀ f : A, f r = f s
  have : CompactSpace X := ⟨by
    --> ⊢ IsCompact Set.univ
    convert (isCompact_Icc : IsCompact cell).image (continuous_quot_mk : Continuous (Quot.mk _ : Plane → X))
    --> ⊢ Set.univ = (Quot.mk fun r s => ∀ (f : A), ↑f r = ↑f s) '' Set.Icc 0 1
    refine (Set.eq_univ_of_forall ?_).symm
    --> ⊢ ∀ (x : X), x ∈ (Quot.mk fun r s => ∀ (f : A), ↑f r = ↑f s) '' Set.Icc 0 1
    rintro ⟨r⟩; /-> x✝ : X;  r : Plane  ⊢ Quot.mk (fun r s => ∀ (f : A), ↑f r = ↑f s) r ∈ (Quot.mk fun r s => ∀ (f : A), ↑f r = ↑f s) '' Set.Icc 0 1 -/ exact ⟨fr r, fr_mem r, Quot.sound fun f => fr_eq f r⟩⟩
  let L : A →ₐ[ℝ] ContinuousMap X ℝ :=
    { toFun := fun f => ⟨Quot.lift f.fn fun _ _ h => h f, continuous_quot_lift _ f.cont⟩
      map_one' := by ext ⟨r⟩; /-> a✝ : X;  r : Plane  ⊢ { toFun := Quot.lift ↑1 ⋯, continuous_toFun := ⋯ } (Quot.mk (fun r s => ∀ (f : A), ↑f r = ↑f s) r) = 1 (Quot.mk (fun r s => ∀ (f : A), ↑f r = ↑f s) r) -/ rfl
      map_zero' := by ext ⟨r⟩; /-> a✝ : X;  r : Plane  ⊢ { toFun := Quot.lift ↑0 ⋯, continuous_toFun := ⋯ } (Quot.mk (fun r s => ∀ (f : A), ↑f r = ↑f s) r) = 0 (Quot.mk (fun r s => ∀ (f : A), ↑f r = ↑f s) r) -/ rfl
      map_add' := fun _ _ => by ext ⟨r⟩; /-> a✝ : X;  r : Plane  ⊢ { toFun := Quot.lift ↑(x✝¹ + x✝) ⋯, continuous_toFun := ⋯ } (Quot.mk (fun r s => ∀ (f : A), ↑f r = ↑f s) r) = ({ toFun := Quot.lift ↑x✝¹ ⋯, continuous_toFun := ⋯ } + { toFun := Quot.lift ↑x✝ ⋯, continuous_toFun := ⋯ }) (Quot.mk (fun r s => ∀ (f : A), ↑f r = ↑f s) r) -/ rfl
      map_mul' := fun _ _ => by ext ⟨r⟩; /-> a✝ : X;  r : Plane  ⊢ { toFun := Quot.lift ↑(x✝¹ * x✝) ⋯, continuous_toFun := ⋯ } (Quot.mk (fun r s => ∀ (f : A), ↑f r = ↑f s) r) = ({ toFun := Quot.lift ↑x✝¹ ⋯, continuous_toFun := ⋯ } * { toFun := Quot.lift ↑x✝ ⋯, continuous_toFun := ⋯ }) (Quot.mk (fun r s => ∀ (f : A), ↑f r = ↑f s) r) -/ rfl
      commutes' := fun _ => by ext ⟨r⟩; rfl }
  by_contra h0
  --> h0 : ¬R = 0  ⊢ False
  have pos := norm_pos_iff.2 h0
  --> pos : 0 < ‖R‖
  obtain ⟨⟨_, f, hf, rfl⟩, H⟩ := ContinuousMap.exists_mem_subalgebra_near_continuous_of_separatesPoints (TP.map L)
    (by
      --> ⊢ (Subalgebra.map L TP).SeparatesPoints
      rintro ⟨r⟩ ⟨s⟩ hne
      --> x✝ : X;  r : Plane;  y✝ : X;  s : Plane
      --> hne : Quot.mk (fun r s => ∀ (f : A), ↑f r = ↑f s) r ≠ Quot.mk (fun r s => ∀ (f : A), ↑f r = ↑f s) s
      --> ⊢ ∃ f ∈ (fun f => ⇑f) '' ↑(Subalgebra.map L TP), f (Quot.mk (fun r s => ∀ (f : A), ↑f r = ↑f s) r) ≠ f (Quot.mk (fun r s => ∀ (f : A), ↑f r = ↑f s) s)
      by_contra! k
      --> k : ∀ f ∈ (fun f => ⇑f) '' ↑(Subalgebra.map L TP), f (Quot.mk (fun r s => ∀ (f : A), ↑f r = ↑f s) r) = f (Quot.mk (fun r s => ∀ (f : A), ↑f r = ↑f s) s)
      --> ⊢ False
      exact hne (Quot.sound (TP_sep fun f hf => k _ ⟨L f, ⟨f, hf, rfl⟩, rfl⟩))) (L R) (L R).continuous _ (half_pos pos)
  --> f : A;  hf : f ∈ ↑TP.toSubsemiring;  H : ∀ (x : X), ‖↑⟨↑L f, ⋯⟩ x - (L R) x‖ < ‖R‖ / 2
  have b : Bd (f - R) (‖R‖ / 2) := fun r => (H (Quot.mk _ r)).le
  have := cs_le' (b.nmul (norm_one_iff.2 (by simp) : ‖(1 : A)‖ = 1).le) (le_refl ‖R‖)
  --> this : |I ((f - R) * 1 * R)| ≤ ‖R‖ / 2 * 1 * ‖R‖
  rw [mul_one, sub_mul, I_sub, h f hf, ← sq, ← nsq] at this
  --> this : |0 - ‖R‖ ^ 2| ≤ ‖R‖ / 2 * 1 * ‖R‖
  nlinarith [(abs_le.1 this).1]

lemma le_of_sq_le_mul {a b : ℝ} (hb : 0 ≤ b) (h : a ^ 2 ≤ a * b) : a ≤ b := by
  by_contra! k; nlinarith

lemma galerkin2 {S} (hS : Inv S) (h1 : 1 ∈ S) {V g Vm} (hg : 0 ≤ g) (hV : Bd V Vm) :
    ∃ ψ μ, ψ ∈ S ∧ I (ψ ^ 2) = 1 ∧ (∀ φ ∈ S, I (φ ^ 2) = 1 → En V g ψ ≤ En V g φ) ∧
      (∀ φ ∈ S, I (φ * (lap ψ - Wf V g μ ψ * ψ)) = 0) ∧ |μ| ≤ 3 * Vm + g ∧ Bd ψ (2 + 8 * Vm + 2 * g) := by
  obtain ⟨ψ, hψ, hn, H⟩ := galerkin S hS.1 h1 V g
  --> ψ : A;  hψ : ψ ∈ S;  hn : I (ψ ^ 2) = 1;  H : ∀ φ ∈ S, I (φ ^ 2) = 1 → En V g ψ ≤ En V g φ
  have el := fun φ => euler hψ hn H (φ := φ)
  --> el : ∀ φ ∈ S, I (φ * (lap ψ - Wf V g (En V g ψ + g / 2 * I (ψ ^ 4)) ψ * ψ)) = 0
  have n1 := (norm_one_iff.2 hn).le
  --> n1 : ‖ψ‖ ≤ 1
  have hμ : |En V g ψ + g / 2 * I (ψ ^ 4)| ≤ 3 * Vm + g := by
    have a := H 1 h1 (by simp)
    --> a : En V g ψ ≤ En V g 1
    rw [show En V g 1 = I V + g / 2 by simp [En, gs]] at a
    --> a : En V g ψ ≤ I V + g / 2
    have b := abs_le.1 (cs_le' (hV.nmul n1) n1)
    --> b : -(Vm * 1 * 1) ≤ I (V * ψ * ψ) ∧ I (V * ψ * ψ) ≤ Vm * 1 * 1
    rw [mul_assoc V, ← sq] at b
    --> b : -(Vm * 1 * 1) ≤ I (V * ψ ^ 2) ∧ I (V * ψ ^ 2) ≤ Vm * 1 * 1
    have c : 0 ≤ I (gs ψ) := I_nonneg fun r => by simp only [gs, add_ap, pow_ap]; /-> r : Plane  ⊢ 0 ≤ ↑(d 0 ψ) r ^ 2 + ↑(d 1 ψ) r ^ 2 -/ positivity
    have e : 0 ≤ g * I (ψ ^ 4) := mul_nonneg hg (I_nonneg fun r => by simp only [pow_ap]; /-> r : Plane  ⊢ 0 ≤ ↑ψ r ^ 4 -/ positivity)
    simp only [En, I_add] at a ⊢
    --> a : I (gs ψ) + I (V * ψ ^ 2) + g / 2 * I (ψ ^ 4) ≤ I V + g / 2
    --> ⊢ |I (gs ψ) + I (V * ψ ^ 2) + g / 2 * I (ψ ^ 4) + g / 2 * I (ψ ^ 4)| ≤ 3 * Vm + g
    rw [abs_le]; /-> ⊢ -(3 * Vm + g) ≤ … ∧ I (gs ψ) + I (V * ψ ^ 2) + g / 2 * I (ψ ^ 4) + g / 2 * I (ψ ^ 4) ≤ 3 * Vm + g -/ constructor <;> linarith [(abs_le.1 hV.I).2, hV.nn]
  generalize En V g ψ + g / 2 * I (ψ ^ 4) = μ at *
  --> μ : ℝ;  el : ∀ φ ∈ S, I (φ * (lap ψ - Wf V g μ ψ * ψ)) = 0;  hμ : |μ| ≤ 3 * Vm + g
  refine ⟨ψ, μ, hψ, hn, H, el, hμ, (sob ψ).mono ?_⟩
  --> ⊢ 2 * (‖ψ‖ + ‖lap ψ‖) ≤ 2 + 8 * Vm + 2 * g
  have a := el _ (hS.lap hψ)
  --> a : I (lap ψ * (lap ψ - Wf V g μ ψ * ψ)) = 0
  rw [I_div (g := lap ψ ^ 2 - lap ψ * ((V - C μ) * ψ) + C g * C 3 * ψ ^ 2 * gs ψ)
    (-(C g * ψ * ψ * ψ * d 0 ψ)) (-(C g * ψ * ψ * ψ * d 1 ψ))
    (by simp only [lap, Wf, gs, d_mul, d_neg, d_C, map_ofNat]; ring), I_add, I_sub, ← nsq] at a
  --> a : ‖lap ψ‖ ^ 2 - I (lap ψ * ((V - C μ) * ψ)) + I (C g * C 3 * ψ ^ 2 * gs ψ) = 0
  have b := (abs_le.1 (cs_le' (le_refl ‖lap ψ‖) ((hV.sub (Bd.C μ)).nmul n1))).2
  --> b : I (lap ψ * ((V - C μ) * ψ)) ≤ ‖lap ψ‖ * ((Vm + |μ|) * 1)
  have c : 0 ≤ I (C g * C 3 * ψ ^ 2 * gs ψ) := I_nonneg fun r => by
    --> r : Plane  ⊢ 0 ≤ ↑(C g * C 3 * ψ ^ 2 * gs ψ) r
    simp only [gs, add_ap, pow_ap, mul_ap, C_ap]; /-> ⊢ 0 ≤ g * 3 * ↑ψ r ^ 2 * (↑(d 0 ψ) r ^ 2 + ↑(d 1 ψ) r ^ 2) -/ positivity
  have : ‖lap ψ‖ ≤ Vm + |μ| := le_of_sq_le_mul (hV.sub (Bd.C μ)).nn (by linarith)
  linarith

section Family
variable {ι : Type} {f g F : ι → A}
def B2 (f : ι → A) : Prop := ∃ c, ∀ j, ‖f j‖ ≤ c
def Bi (f : ι → A) : Prop := ∃ c, ∀ j, Bd (f j) c
/-- The first `n` derivatives are uniformly bounded, and the next is bounded in the mean. -/
def Gd : ℕ → (ι → A) → Prop
  | 0, f => Bi f ∧ ∀ i, B2 fun j => d i (f j)
  | n + 1, f => Gd n f ∧ ∀ i, Gd n fun j => d i (f j)
lemma Gd.const (n) (a : A) : Gd n fun _ : ι => a := by
  induction n generalizing a with
  --> ⊢ Gd 0 fun x => a
  | zero => exact ⟨⟨_, fun _ => sob a⟩, fun i => ⟨_, fun _ => le_rfl⟩⟩
  --> ih : ∀ (a : A), Gd n fun x => a  ⊢ Gd (n + 1) fun x => a
  | succ n ih => exact ⟨ih _, fun i => ih _⟩
lemma Gd.C (n) {μ : ι → ℝ} {c} (h : ∀ j, |μ j| ≤ c) : Gd n fun j => C (μ j) := by
  induction n with
  --> ⊢ Gd 0 fun j => GP.C (μ j)
  | zero => exact ⟨⟨c, fun j _ => h j⟩, fun i => ⟨0, by simp⟩⟩
  --> ih : Gd n fun j => GP.C (μ j)  ⊢ Gd (n + 1) fun j => GP.C (μ j)
  | succ n ih => exact ⟨ih, fun i => by simpa using Gd.const n 0⟩
lemma Gd.add {n} (h : Gd n f) (k : Gd n g) : Gd n fun j => f j + g j := by
  induction n generalizing f g with
  | zero =>
    --> h : Gd 0 f;  k : Gd 0 g  ⊢ Gd 0 fun j => f j + g j
    obtain ⟨⟨a, ha⟩, h⟩ := h; obtain ⟨⟨b, hb⟩, k⟩ := k
    --> h : ∀ (i : Fin 2), B2 fun j => d i (f j);  a : ℝ;  ha : ∀ (j : ι), Bd (f j) a
    --> k : ∀ (i : Fin 2), B2 fun j => d i (g j);  b : ℝ;  hb : ∀ (j : ι), Bd (g j) b
    refine ⟨⟨_, fun j => (ha j).add (hb j)⟩, fun i => ?_⟩
    --> i : Fin 2  ⊢ B2 fun j => d i ((fun j => f j + g j) j)
    obtain ⟨a, ha⟩ := h i; obtain ⟨b, hb⟩ := k i
    --> ha✝ : ∀ (j : ι), Bd (f j) a✝;  hb✝ : ∀ (j : ι), Bd (g j) b✝
    --> ha : ∀ (j : ι), ‖(fun j => d i (f j)) j‖ ≤ a;  hb : ∀ (j : ι), ‖(fun j => d i (g j)) j‖ ≤ b
    simp only [d_add]; /-> ⊢ B2 fun j => d i (f j) + d i (g j) -/ exact ⟨_, fun j => norm_add_le_of_le (ha j) (hb j)⟩
  --> ih : ∀ {f g : ι → A}, Gd n f → Gd n g → Gd n fun j => f j + g j;  h : Gd (n + 1) f;  k : Gd (n + 1) g
  --> ⊢ Gd (n + 1) fun j => f j + g j
  | succ n ih => exact ⟨ih h.1 k.1, fun i => by simpa using ih (h.2 i) (k.2 i)⟩
lemma Gd.mul {n} (h : Gd n f) (k : Gd n g) : Gd n fun j => f j * g j := by
  induction n generalizing f g with
  | zero =>
    --> h : Gd 0 f;  k : Gd 0 g  ⊢ Gd 0 fun j => f j * g j
    obtain ⟨⟨a, ha⟩, h⟩ := h; obtain ⟨⟨b, hb⟩, k⟩ := k
    --> h : ∀ (i : Fin 2), B2 fun j => d i (f j);  a : ℝ;  ha : ∀ (j : ι), Bd (f j) a
    --> k : ∀ (i : Fin 2), B2 fun j => d i (g j);  b : ℝ;  hb : ∀ (j : ι), Bd (g j) b
    refine ⟨⟨_, fun j => (ha j).mul (hb j)⟩, fun i => ?_⟩
    --> i : Fin 2  ⊢ B2 fun j => d i ((fun j => f j * g j) j)
    obtain ⟨a', ha'⟩ := h i; obtain ⟨b', hb'⟩ := k i
    --> a' : ℝ;  ha' : ∀ (j : ι), ‖(fun j => d i (f j)) j‖ ≤ a';  b' : ℝ
    --> hb' : ∀ (j : ι), ‖(fun j => d i (g j)) j‖ ≤ b'
    simp only [d_mul]; /-> ⊢ B2 fun j => f j * d i (g j) + g j * d i (f j) -/ exact ⟨_, fun j => norm_add_le_of_le ((ha j).nmul (hb' j)) ((hb j).nmul (ha' j))⟩
  --> ih : ∀ {f g : ι → A}, Gd n f → Gd n g → Gd n fun j => f j * g j;  h : Gd (n + 1) f;  k : Gd (n + 1) g
  --> ⊢ Gd (n + 1) fun j => f j * g j
  | succ n ih => exact ⟨ih h.1 k.1, fun i => by simpa using (ih h.1 (k.2 i)).add (ih k.1 (h.2 i))⟩

def Sol (S : ι → Submodule ℝ A) (f F : ι → A) : Prop :=
  ∀ j, Inv (S j) ∧ f j ∈ S j ∧ ∀ φ ∈ S j, I (φ * (lap (f j) - F j)) = 0
lemma Sol.d {S} (h : Sol S f F) (i) : Sol S (fun j => d i (f j)) fun j => d i (F j) := fun j => by
  --> ⊢ Inv (S j) ∧ (fun j => GP.d i (f j)) j ∈ S j ∧ ∀ φ ∈ S j, I (φ * (lap ((fun j => GP.d i (f j)) j) - (fun j => GP.d i (F j)) j)) = 0
  obtain ⟨a, b, c⟩ := h j
  --> a : Inv (S j);  b : f j ∈ S j;  c : ∀ φ ∈ S j, I (φ * (lap (f j) - F j)) = 0
  refine ⟨a, a.2 _ _ b, fun φ hφ => ?_⟩
  --> φ : A;  hφ : φ ∈ S j
  have : lap (GP.d i (f j)) = GP.d i (lap (f j)) := by simp only [lap, d_add, d_comm i]
  simp only; /-> ⊢ I (φ * (lap (GP.d i (f j)) - GP.d i (F j))) = 0 -/ rw [this, ← d_sub, ibp, c _ (a.2 _ _ hφ), neg_zero]
lemma Sol.base {S} (h : Sol S f F) : B2 f → B2 F → Gd 0 f := by
  rintro ⟨a, ha⟩ ⟨b, hb⟩
  --> a : ℝ;  ha : ∀ (j : ι), ‖f j‖ ≤ a;  b : ℝ;  hb : ∀ (j : ι), ‖F j‖ ≤ b
  have k : ∀ j, ‖f j‖ + ‖lap (f j)‖ ≤ a + b := fun j => by
    --> j : ι  ⊢ ‖f j‖ + ‖lap (f j)‖ ≤ a + b
    obtain ⟨x, y, z⟩ := h j
    --> x : Inv (S j);  y : f j ∈ S j;  z : ∀ φ ∈ S j, I (φ * (lap (f j) - F j)) = 0
    have := z _ (x.lap y)
    --> this : I (lap (f j) * (lap (f j) - F j)) = 0
    rw [mul_sub, I_sub, ← sq, ← nsq, sub_eq_zero] at this
    --> this : ‖lap (f j)‖ ^ 2 = I (lap (f j) * F j)
    exact add_le_add (ha j) ((le_of_sq_le_mul (norm_nonneg _) (this.le.trans (abs_le.1 (cs_le _ _)).2)).trans (hb j))
  exact ⟨⟨2 * (a + b), fun j => (sob _).mono (by linarith [k j])⟩, fun i => ⟨_, fun j => (d_le _ _).trans (k j)⟩⟩
lemma Sol.step {S n} (h : Sol S f F) (a : Gd n f) (b : Gd n F) : Gd (n + 1) f := by
  induction n generalizing f F with
  --> a : Gd 0 f;  b : Gd 0 F  ⊢ Gd (0 + 1) f
  | zero => exact ⟨a, fun i => (h.d i).base (a.2 i) (b.2 i)⟩
  --> ih : ∀ {f F : ι → A}, Sol S f F → Gd n f → Gd n F → Gd (n + 1) f;  a : Gd (n + 1) f;  b : Gd (n + 1) F
  --> ⊢ Gd (n + 1 + 1) f
  | succ n ih => exact ⟨a, fun i => ih (h.d i) (a.2 i) (b.2 i)⟩

def All (f : ι → A) : Prop := ∀ n, Gd n f
lemma All.d (h : All f) (i) : All fun j => d i (f j) := fun n => (h (n + 1)).2 i
def pr (i : Fin 2) : Plane →L[ℝ] ℝ := ContinuousLinearMap.proj i
lemma A.fd (a : A) (r) : HasFDerivAt a.fn (d 0 a r • pr 0 + d 1 a r • pr 1) r := by
  refine (a.diff r).hasFDerivAt.congr_fderiv (ContinuousLinearMap.ext fun v => ?_)
  --> v : Plane  ⊢ (fderiv ℝ (↑a) r) v = (↑(d 0 a) r • pr 0 + ↑(d 1 a) r • pr 1) v
  have : v = v 0 • Pi.single 0 1 + v 1 • Pi.single 1 1 := by ext i; /-> i : Fin 2  ⊢ v i = (v 0 • Pi.single 0 1 + v 1 • Pi.single 1 1) i -/ fin_cases i <;> simp
  conv_lhs => rw [this]
  --> ⊢ (fderiv ℝ (↑a) r) (v 0 • Pi.single 0 1 + v 1 • Pi.single 1 1) = (↑(d 0 a) r • pr 0 + ↑(d 1 a) r • pr 1) v
  simp [pr, d_ap, mul_comm]

variable (U : Ultrafilter ι)
def lm (f : ι → A) (r : Plane) : ℝ := limUnder U fun j => f j r
lemma ulim {x : ι → ℝ} {c} (h : ∀ j, |x j| ≤ c) : ∃ a, Tendsto x U (𝓝 a) := by
  obtain ⟨a, -, ha⟩ := (isCompact_Icc (a := -c) (b := c)).ultrafilter_le_nhds (U.map x)
    (le_principal_iff.2 (Eventually.of_forall (f := (U : Filter ι)) fun j => abs_le.1 (h j)))
  --> a : ℝ;  ha : ↑(Ultrafilter.map x U) ≤ 𝓝 a
  exact ⟨a, ha⟩
lemma All.tend (h : All f) (r) : Tendsto (fun j => f j r) U (𝓝 (lm U f r)) := by
  obtain ⟨c, hc⟩ := (h 0).1
  --> c : ℝ;  hc : ∀ (j : ι), Bd (f j) c
  exact tendsto_nhds_limUnder (ulim U fun j => hc j r)
lemma All.unif (h : All f) : TendstoUniformly (fun j => (f j).fn) (lm U f) U := by
  obtain ⟨a, ha⟩ := (h.d 0 0).1; obtain ⟨b, hb⟩ := (h.d 1 0).1
  --> a : ℝ;  ha : ∀ (j : ι), Bd ((fun j => GP.d 0 (f j)) j) a;  b : ℝ
  --> hb : ∀ (j : ι), Bd ((fun j => GP.d 1 (f j)) j) b
  have : CompactSpace cell := isCompact_iff_compactSpace.1 isCompact_Icc
  have e : Equicontinuous fun j (r : cell) => f j r := by
    refine Metric.equicontinuous_of_continuity_modulus (fun t => (a * ‖pr 0‖ + b * ‖pr 1‖) * t)
      (Continuous.tendsto' (by fun_prop) _ _ (by simp)) _ fun r s j => ?_
    --> r s : ↑cell;  j : ι  ⊢ dist (↑(f j) ↑r) (↑(f j) ↑s) ≤ (a * ‖pr 0‖ + b * ‖pr 1‖) * dist r s
    rw [Subtype.dist_eq, dist_eq_norm, dist_eq_norm]
    --> ⊢ ‖↑(f j) ↑r - ↑(f j) ↑s‖ ≤ (a * ‖pr 0‖ + b * ‖pr 1‖) * ‖↑r - ↑s‖
    refine convex_univ.norm_image_sub_le_of_norm_hasFDerivWithin_le (fun r _ => ((f j).fd r).hasFDerivWithinAt)
      (fun r _ => norm_add_le_of_le ?_ ?_) trivial trivial <;> rw [norm_smul] <;> gcongr
    --> r : Plane;  x✝ : r ∈ Set.univ  ⊢ ‖↑(GP.d 0 (f j)) r‖ ≤ a
    exacts [ha j r, hb j r]
  have k := UniformFun.tendsto_iff_tendstoUniformly.1
    ((e.tendsto_uniformFun_iff_pi U fun r => lm U f r).2 (tendsto_pi_nhds.2 fun r => h.tend U r))
  --> k : TendstoUniformly (⇑UniformFun.toFun ∘ ⇑UniformFun.ofFun ∘ fun j r => ↑(f j) ↑r) (UniformFun.toFun (UniformFun.ofFun fun r => lm U f ↑r)) ↑U
  intro u hu
  --> u : Set (ℝ × ℝ);  hu : u ∈ uniformity ℝ
  --> ⊢ ∀ᶠ (n : ι) in ↑U, ∀ (x : Plane), (lm U f x, (fun j => ↑(f j)) n x) ∈ u
  filter_upwards [k u hu] with j hj r
  --> j : ι
  --> hj : ∀ (x : ↑cell), (UniformFun.toFun (UniformFun.ofFun fun r => lm U f ↑r) x, (⇑UniformFun.toFun ∘ ⇑UniformFun.ofFun ∘ fun j r => ↑(f j) ↑r) j x) ∈ u
  --> r : Plane  ⊢ (lm U f r, ↑(f j) r) ∈ u
  simpa [lm, fr_eq] using hj ⟨fr r, fr_mem r⟩
lemma All.fd (h : All f) (r) : HasFDerivAt (lm U f)
    (lm U (fun j => GP.d 0 (f j)) r • pr 0 + lm U (fun j => GP.d 1 (f j)) r • pr 1) r := by
  have k := fun i => (ContinuousLinearMap.toSpanSingleton ℝ (pr i)).uniformContinuous.comp_tendstoUniformly ((h.d i).unif U)
  --> k : ∀ (i : Fin 2), TendstoUniformly (fun i_1 => ⇑(ContinuousLinearMap.toSpanSingleton ℝ (pr i)) ∘ ↑(GP.d i (f i_1))) (⇑(ContinuousLinearMap.toSpanSingleton ℝ (pr i)) ∘ lm U fun j => GP.d i (f j)) ↑U
  exact hasFDerivAt_of_tendstoUniformly ((k 0).add (k 1)) (fun j r => (f j).fd r) (h.tend U) r
lemma All.smooth (n : ℕ) (h : All f) : ContDiff ℝ n (lm U f) := by
  induction n generalizing f with
  --> ⊢ ContDiff ℝ (↑0) (lm U f)
  | zero => exact contDiff_zero.2 (continuous_iff_continuousAt.2 fun r => (h.fd U r).continuousAt)
  | succ n ih =>
    --> ih : ∀ {f : ι → A}, All f → ContDiff ℝ (↑n) (lm U f)  ⊢ ContDiff ℝ (↑(n + 1)) (lm U f)
    exact contDiff_succ_iff_hasFDerivAt.2 ⟨_, ((ih (h.d 0)).smul contDiff_const).add ((ih (h.d 1)).smul contDiff_const), h.fd U⟩

def Cv (f : ι → A) (a : A) : Prop := All f ∧ ∀ r, Tendsto (fun j => f j r) U (𝓝 (a r))
lemma All.cv (h : All f) : ∃ a, Cv U f a :=
  ⟨mk (lm U f) ⟨contDiff_infty.2 fun n => h.smooth U n, fun r k => by simp only [lm, (A.per _).2]⟩, h, h.tend U⟩
variable {U} {a b : A}
lemma Cv.eq (h : Cv U f a) : lm U f = a.fn := funext fun r => tendsto_nhds_unique (h.1.tend U r) (h.2 r)
lemma Cv.const (a) : Cv U (fun _ => a) a := ⟨fun n => Gd.const n a, fun _ => tendsto_const_nhds⟩
lemma Cv.add (h : Cv U f a) (k : Cv U g b) : Cv U (fun j => f j + g j) (a + b) :=
  ⟨fun n => (h.1 n).add (k.1 n), fun r => (h.2 r).add (k.2 r)⟩
lemma Cv.mul (h : Cv U f a) (k : Cv U g b) : Cv U (fun j => f j * g j) (a * b) :=
  ⟨fun n => (h.1 n).mul (k.1 n), fun r => (h.2 r).mul (k.2 r)⟩
lemma Cv.sub (h : Cv U f a) (k : Cv U g b) : Cv U (fun j => f j - g j) (a - b) := by
  simpa [sub_eq_add_neg] using h.add ((Cv.const (-1)).mul k)
lemma Cv.pow (h : Cv U f a) (n : ℕ) : Cv U (fun j => f j ^ n) (a ^ n) := by
  induction n with
  --> ⊢ Cv U (fun j => f j ^ 0) (a ^ 0)
  | zero => simpa using Cv.const 1
  --> ih : Cv U (fun j => f j ^ n) (a ^ n)  ⊢ Cv U (fun j => f j ^ (n + 1)) (a ^ (n + 1))
  | succ n ih => simpa only [pow_succ] using ih.mul h
lemma Cv.d (h : Cv U f a) (i) : Cv U (fun j => d i (f j)) (d i a) := ⟨h.1.d i, fun r => by
  --> ⊢ Tendsto (fun j => ↑((fun j => GP.d i (f j)) j) r) (↑U) (𝓝 (↑(GP.d i a) r))
  convert (h.1.d i).tend U r using 2
  --> ⊢ ↑(GP.d i a) r = lm U (fun j => GP.d i (f j)) r
  rw [d_ap, ← h.eq, (h.1.fd U r).fderiv]; /-> ⊢ (lm U (fun j => GP.d 0 (f j)) r • pr 0 + lm U (fun j => GP.d 1 (f j)) r • pr 1) (Pi.single i 1) = lm U (fun j => GP.d i (f j)) r -/ fin_cases i <;> simp [pr]⟩
lemma Cv.I (h : Cv U f a) : Tendsto (fun j => I (f j)) U (𝓝 (I a)) := by
  refine Metric.tendsto_nhds.2 fun ε hε => ?_
  --> ε : ℝ;  hε : ε > 0  ⊢ ∀ᶠ (x : ι) in ↑U, dist (GP.I (f x)) (GP.I a) < ε
  filter_upwards [Metric.tendstoUniformly_iff.1 (h.eq ▸ h.1.unif U) _ (half_pos hε)] with j hj
  --> j : ι;  hj : ∀ (x : Plane), dist (↑a x) (↑(f j) x) < ε / 2  ⊢ dist (GP.I (f j)) (GP.I a) < ε
  rw [dist_comm, Real.dist_eq, ← I_sub]
  --> ⊢ |GP.I (a - f j)| < ε
  exact (Bd.I (f := a - f j) fun r => (hj r).le).trans_lt (half_lt_self hε)
end Family

theorem exists_sol {V g Vm} (hg : 0 ≤ g) (hV : Bd V Vm) {p} (hp : p ∈ TP) (pn : I (p ^ 2) = 1) :
    ∃ ψ μ, I (ψ ^ 2) = 1 ∧ lap ψ = Wf V g μ ψ * ψ ∧ En V g ψ ≤ En V g p ∧ Bd ψ (2 + 8 * Vm + 2 * g) := by
  let ι := {S : Submodule ℝ A // Inv S ∧ 1 ∈ S ∧ p ∈ S}
  obtain ⟨S1, i1, m1⟩ := TP.one_mem
  --> S1 : Submodule ℝ A;  i1 : Inv S1;  m1 : 1 ∈ S1
  obtain ⟨S2, i2, m2⟩ := hp
  --> S2 : Submodule ℝ A;  i2 : Inv S2;  m2 : p ∈ S2
  let j0 : ι := ⟨_, i1.sup i2, Submodule.mem_sup_left m1, Submodule.mem_sup_right m2⟩
  have : Nonempty ι := ⟨j0⟩
  have up : ∀ (j : ι) T, Inv T → ∃ k : ι, j.1 ≤ k.1 ∧ T ≤ k.1 := fun j T h =>
    ⟨⟨_, j.2.1.sup h, Submodule.mem_sup_left j.2.2.1, Submodule.mem_sup_left j.2.2.2⟩, le_sup_left, le_sup_right⟩
  have : IsDirected ι (· ≤ ·) := ⟨fun j k => up j k.1 k.2.1⟩
  let U : Ultrafilter ι := Ultrafilter.of atTop
  choose f μ hS hn hE el hμ hB using fun j : ι => galerkin2 j.2.1 j.2.2.1 hg hV
  --> f : ι → A;  μ : ι → ℝ;  hS : ∀ (j : ι), f j ∈ ↑j;  hn : ∀ (j : ι), I (f j ^ 2) = 1
  --> hE : ∀ (j : ι), ∀ φ ∈ ↑j, I (φ ^ 2) = 1 → En V g (f j) ≤ En V g φ
  --> el : ∀ (j : ι), ∀ φ ∈ ↑j, I (φ * (lap (f j) - Wf V g (μ j) (f j) * f j)) = 0
  --> hμ : ∀ (j : ι), |μ j| ≤ 3 * Vm + g;  hB : ∀ (j : ι), Bd (f j) (2 + 8 * Vm + 2 * g)
  have sol : Sol (fun j : ι => j.1) f fun j => Wf V g (μ j) (f j) * f j := fun j => ⟨j.2.1, hS j, el j⟩
  have all : All f := fun n => by
    --> n : ℕ  ⊢ Gd n f
    induction n with
    | zero =>
      --> ⊢ Gd 0 f
      have n1 := fun j => (norm_one_iff.2 (hn j)).le
      --> n1 : ∀ (j : ι), ‖f j‖ ≤ 1
      exact sol.base ⟨1, n1⟩ ⟨_, fun j => ((hV.add ((Bd.C g).mul (hB j).sq)).sub ((Bd.C _).mono (hμ j))).nmul (n1 j)⟩
    | succ n ih =>
      --> ih : Gd n f  ⊢ Gd (n + 1) f
      refine sol.step ih ?_
      --> ⊢ Gd n fun j => Wf V g (μ j) (f j) * f j
      convert (((Gd.const n V).add ((Gd.const n (C g)).mul (ih.mul ih))).add ((Gd.const n (-1)).mul (Gd.C n hμ))).mul ih using 2
      --> ⊢ Wf V g (μ x✝) (f x✝) * f x✝ = (V + C g * (f x✝ * f x✝) + -1 * C (μ x✝)) * f x✝
      simp only [Wf]; /-> ⊢ (V + C g * f x✝ ^ 2 - C (μ x✝)) * f x✝ = (V + C g * (f x✝ * f x✝) + -1 * C (μ x✝)) * f x✝ -/ ring
  obtain ⟨ψ, h⟩ := all.cv U
  --> ψ : A;  h : Cv U f ψ
  obtain ⟨m, hm⟩ := ulim U hμ
  --> m : ℝ;  hm : Tendsto μ (↑U) (𝓝 m)
  have cm : Cv U (fun j => C (μ j)) (C m) := ⟨fun n => Gd.C n hμ, fun _ => hm⟩
  refine ⟨ψ, m, tendsto_nhds_unique (h.pow 2).I (by simpa only [hn] using tendsto_const_nhds), ?_, ?_,
    fun r => le_of_tendsto' (h.2 r).abs fun j => hB j r⟩
  --> ⊢ lap ψ = Wf V g m ψ * ψ
  · refine sub_eq_zero.1 (TP_dense fun φ ⟨T, hT, hφ⟩ => ?_)
    --> φ : A;  x✝ : φ ∈ TP;  T : Submodule ℝ A;  hT : Inv T;  hφ : φ ∈ T
    --> ⊢ I (φ * (lap ψ - Wf V g m ψ * ψ)) = 0
    obtain ⟨k, -, hk⟩ := up j0 T hT
    --> k : ι;  hk : T ≤ ↑k
    refine tendsto_nhds_unique ((Cv.const φ).mul ((((h.d 0).d 0).add ((h.d 1).d 1)).sub
      ((((Cv.const V).add ((Cv.const (C g)).mul (h.pow 2))).sub cm).mul h))).I (tendsto_const_nhds.congr' ?_)
    --> ⊢ (fun x => 0) =ᶠ[↑U] fun j => I (φ * (d 0 (d 0 (f j)) + d 1 (d 1 (f j)) - (V + C g * f j ^ 2 - C (μ j)) * f j))
    filter_upwards [Ultrafilter.of_le atTop (eventually_ge_atTop k)] with j hj
    --> j : ι;  hj : k ≤ j
    --> ⊢ 0 = I (φ * (d 0 (d 0 (f j)) + d 1 (d 1 (f j)) - (V + C g * f j ^ 2 - C (μ j)) * f j))
    exact (el j φ (hj (hk hφ))).symm
  --> ⊢ En V g ψ ≤ En V g p
  · exact le_of_tendsto' (((((h.d 0).pow 2).add ((h.d 1).pow 2)).add ((Cv.const V).mul (h.pow 2))).I.add
      ((h.pow 4).I.const_mul (g / 2))) fun j => hE j p j.2.2.2 pn

end GP
end

/-! ## 3. Second-order error estimates for the superfluid fraction -/
noncomputable section
namespace GP
open MeasureTheory Filter Topology

/-- The ground-state representation of the energy. -/
lemma En_diff (V g μ) {p φ : A} (hp : I (p ^ 2) = 1) (hφ : I ((p * φ) ^ 2) = 1) (hg : 0 ≤ g) :
    I (p ^ 2 * gs φ) + I ((Wf V g μ p * p - lap p) * ((φ + 1) * (p * φ - p))) ≤ En V g (p * φ) - En V g p := by
  obtain ⟨k, rfl⟩ : ∃ k, g = 2 * k := ⟨g / 2, by ring⟩
  --> ⊢ I (p ^ 2 * gs φ) + I ((Wf V (2 * k) μ p * p - lap p) * ((φ + 1) * (p * φ - p))) ≤ En V (2 * k) (p * φ) - En V (2 * k) p
  have e : I ((gs (p * φ) + V * (p * φ) ^ 2) + C k * (p * φ) ^ 4 - (gs p + V * p ^ 2) - C k * p ^ 4) =
      I (p ^ 2 * gs φ + (Wf V (2 * k) μ p * p - lap p) * ((φ + 1) * (p * φ - p)) +
        C k * ((p * φ) ^ 2 - p ^ 2) ^ 2 + C μ * ((p * φ) ^ 2 - p ^ 2)) := by
    apply I_div (p * d 0 p * (φ * φ - 1)) (p * d 1 p * (φ * φ - 1))
    --> ⊢ … - C k * p ^ 4 = … + C μ * ((p * φ) ^ 2 - p ^ 2) + d 0 (p * d 0 p * (φ * φ - 1)) + d 1 (p * d 1 p * (φ * φ - 1))
    simp only [gs, lap, Wf, d_mul, d_sub, d_one, map_mul, map_ofNat]; ring
  simp only [En, I_add, I_sub, I_Cmul, hp, hφ] at e ⊢
  --> e : I (gs (p * φ)) + I (V * (p * φ) ^ 2) + k * I ((p * φ) ^ 4) - (I (gs p) + I (V * p ^ 2)) - k * I (p ^ 4) = I (p ^ 2 * gs φ) + I ((Wf V (2 * k) μ p * p - lap p) * ((φ + 1) * (p * φ - p))) + k * I (((p * φ) ^ 2 - p ^ 2) ^ 2) + μ * (1 - 1)
  --> ⊢ … ≤ I (gs (p * φ)) + I (V * (p * φ) ^ 2) + 2 * k / 2 * I ((p * φ) ^ 4) - (I (gs p) + I (V * p ^ 2) + 2 * k / 2 * I (p ^ 4))
  linarith [mul_nonneg hg (I_sq ((p * φ) ^ 2 - p ^ 2))]

lemma wgs_nn (p φ : A) : 0 ≤ I (p ^ 2 * gs φ) := I_nonneg fun r => by
  --> ⊢ 0 ≤ ↑(p ^ 2 * gs φ) r
  simp only [gs, add_ap, pow_ap, mul_ap]; /-> ⊢ 0 ≤ ↑p r ^ 2 * (↑(d 0 φ) r ^ 2 + ↑(d 1 φ) r ^ 2) -/ positivity

/-- A positive solution is the ground state, which is unique up to its sign. -/
lemma ground {V g μ m} {ψ : A} (hg : 0 ≤ g) (hm : 0 < m) (pos : ∀ r, m ≤ ψ r) (hn : I (ψ ^ 2) = 1)
    (eq : lap ψ = Wf V g μ ψ * ψ) {f : A} (hf : I (f ^ 2) = 1) :
    En V g ψ ≤ En V g f ∧ (En V g f ≤ En V g ψ → f ^ 2 = ψ ^ 2) := by
  obtain ⟨φ, rfl⟩ := divide (fun r => hm.trans_le (pos r)) f
  --> φ : A;  hf : I ((ψ * φ) ^ 2) = 1
  --> ⊢ En V g ψ ≤ En V g (ψ * φ) ∧ (En V g (ψ * φ) ≤ En V g ψ → (ψ * φ) ^ 2 = ψ ^ 2)
  have h := En_diff V g μ hn hf hg
  --> h : I (ψ ^ 2 * gs φ) + I ((Wf V g μ ψ * ψ - lap ψ) * ((φ + 1) * (ψ * φ - ψ))) ≤ En V g (ψ * φ) - En V g ψ
  rw [eq, sub_self, zero_mul, I_zero] at h
  --> h : I (ψ ^ 2 * gs φ) + 0 ≤ En V g (ψ * φ) - En V g ψ
  have k := wgs_nn ψ φ
  --> k : 0 ≤ I (ψ ^ 2 * gs φ)
  refine ⟨by linarith, fun H => ?_⟩
  --> H : En V g (ψ * φ) ≤ En V g ψ  ⊢ (ψ * φ) ^ 2 = ψ ^ 2
  obtain ⟨c, hc⟩ := poi hm pos (sob ψ) φ
  --> c : ℝ;  hc : ‖ψ * (φ - C c)‖ ^ 2 ≤ 2 * (2 * (‖ψ‖ + ‖lap ψ‖) / m) ^ 2 * I (ψ ^ 2 * gs φ)
  rw [show I (ψ ^ 2 * gs φ) = 0 by linarith, mul_zero, sq_nonpos_iff, norm_eq_zero] at hc
  --> hc : ψ * (φ - C c) = 0
  rw [show ψ * φ = C c * ψ by linear_combination hc, mul_pow, ← map_pow] at hf ⊢
  --> hf : I (C (c ^ 2) * ψ ^ 2) = 1  ⊢ C (c ^ 2) * ψ ^ 2 = ψ ^ 2
  rw [I_Cmul, hn, mul_one] at hf
  --> hf : c ^ 2 = 1
  rw [hf, map_one, one_mul]

/-- Bounds on the errors in the wavefunction, in the mean field, and in the wavefunction with its Laplacian. -/
def e1 (m M ε S : ℝ) : ℝ := 4 * (M / m) ^ 2 * ε * (S / m + 1)
def e2 (g m M ε S : ℝ) : ℝ := g * (S + M) * e1 m M ε S * (1 + 2 * M) + 2 * ε
def e3 (g G m M ε S : ℝ) : ℝ := S * e2 g m M ε S + (G + 1) * e1 m M ε S + ε

lemma close {V g μ ν G m M ε S} {p ψ : A} (hg : 0 ≤ g) (hm : 0 < m) (pos : ∀ r, m ≤ p r) (hM : Bd p M)
    (hG : Bd (Wf V g μ p) G) (pn : I (p ^ 2) = 1) (hr : ‖Wf V g μ p * p - lap p‖ ≤ ε)
    (hn : I (ψ ^ 2) = 1) (eq : lap ψ = Wf V g ν ψ * ψ) (hE : En V g ψ ≤ En V g p) (hs : 0 ≤ I (p * ψ))
    (hS : Bd ψ S) (small : e1 m M ε S ≤ 1) :
    ‖ψ - p‖ ≤ e1 m M ε S ∧ |ν - μ| ≤ e2 g m M ε S ∧ ‖Wf V g ν ψ - Wf V g μ p‖ ≤ e2 g m M ε S ∧
      ‖ψ - p‖ + ‖lap (ψ - p)‖ ≤ e3 g G m M ε S := by
  have ε0 := (norm_nonneg _).trans hr
  --> ε0 : 0 ≤ ε
  have S0 := hS.nn
  --> S0 : 0 ≤ S
  have n1 := (norm_one_iff.2 hn).le
  --> n1 : ‖ψ‖ ≤ 1
  have ex : ∀ c, ‖ψ - C c * p‖ ^ 2 = 1 - 2 * c * I (p * ψ) + c ^ 2 := fun c => by
    --> c : ℝ  ⊢ ‖ψ - C c * p‖ ^ 2 = 1 - 2 * c * I (p * ψ) + c ^ 2
    rw [nsq, show (ψ - C c * p) ^ 2 = ψ ^ 2 - C c * (p * ψ + p * ψ) + C c * (C c * p ^ 2) by ring]
    --> ⊢ I (ψ ^ 2 - C c * (p * ψ + p * ψ) + C c * (C c * p ^ 2)) = 1 - 2 * c * I (p * ψ) + c ^ 2
    simp only [I_add, I_sub, I_Cmul, hn, pn]; /-> ⊢ 1 - c * (I (p * ψ) + I (p * ψ)) + c * (c * 1) = 1 - 2 * c * I (p * ψ) + c ^ 2 -/ ring
  have ex1 := ex 1
  --> ex1 : ‖ψ - C 1 * p‖ ^ 2 = 1 - 2 * 1 * I (p * ψ) + 1 ^ 2
  rw [map_one, one_mul] at ex1
  --> ex1 : ‖ψ - p‖ ^ 2 = 1 - 2 * 1 * I (p * ψ) + 1 ^ 2
  have h1 : ‖ψ - p‖ ≤ e1 m M ε S := by
    obtain ⟨φ, rfl⟩ := divide (fun r => hm.trans_le (pos r)) ψ
    --> φ : A;  hn : I ((p * φ) ^ 2) = 1;  eq : lap (p * φ) = Wf V g ν (p * φ) * (p * φ)
    --> hE : En V g (p * φ) ≤ En V g p;  hs : 0 ≤ I (p * (p * φ));  hS : Bd (p * φ) S;  n1 : ‖p * φ‖ ≤ 1
    --> ex : ∀ (c : ℝ), ‖p * φ - C c * p‖ ^ 2 = 1 - 2 * c * I (p * (p * φ)) + c ^ 2
    --> ex1 : ‖p * φ - p‖ ^ 2 = 1 - 2 * 1 * I (p * (p * φ)) + 1 ^ 2  ⊢ ‖p * φ - p‖ ≤ e1 m M ε S
    have a := En_diff V g μ pn hn hg
    --> a : I (p ^ 2 * gs φ) + I ((Wf V g μ p * p - lap p) * ((φ + 1) * (p * φ - p))) ≤ En V g (p * φ) - En V g p
    have bφ : Bd φ (S / m) := fun r => by
      --> r : Plane  ⊢ |↑φ r| ≤ S / m
      rw [le_div_iff₀ hm]; refine le_trans ?_ (hS r)
      --> ⊢ |↑φ r| * m ≤ |↑(p * φ) r|
      rw [mul_ap, abs_mul, mul_comm]; gcongr; /-> ⊢ m ≤ |↑p r| -/ exact (pos r).trans (le_abs_self _)
    have b := (abs_le.1 (cs_le' hr ((bφ.add (Bd.C' zero_le_one)).nmul (le_refl ‖p * φ - p‖)))).1
    --> b : -(ε * ((S / m + 1) * ‖p * φ - p‖)) ≤ I ((Wf V g μ p * p - lap p) * ((φ + C 1) * (p * φ - p)))
    rw [map_one] at b
    --> b : -(ε * ((S / m + 1) * ‖p * φ - p‖)) ≤ I ((Wf V g μ p * p - lap p) * ((φ + 1) * (p * φ - p)))
    obtain ⟨c, hc⟩ := poi hm pos hM φ
    --> c : ℝ;  hc : ‖p * (φ - C c)‖ ^ 2 ≤ 2 * (M / m) ^ 2 * I (p ^ 2 * gs φ)
    rw [mul_sub, mul_comm p (C c), ex] at hc
    --> hc : 1 - 2 * c * I (p * (p * φ)) + c ^ 2 ≤ 2 * (M / m) ^ 2 * I (p ^ 2 * gs φ)
    have k : I (p ^ 2 * gs φ) ≤ ε * ((S / m + 1) * ‖p * φ - p‖) := by linarith
    have k2 := mul_le_mul_of_nonneg_left k (sq_nonneg (M / m))
    --> k2 : (M / m) ^ 2 * I (p ^ 2 * gs φ) ≤ (M / m) ^ 2 * (ε * ((S / m + 1) * ‖p * φ - p‖))
    have k3 : 0 ≤ I (p * (p * φ)) * (1 - I (p * (p * φ))) := mul_nonneg hs (by linarith [sq_nonneg ‖p * φ - p‖])
    unfold e1
    --> ⊢ ‖p * φ - p‖ ≤ 4 * (M / m) ^ 2 * ε * (S / m + 1)
    exact le_of_sq_le_mul (by positivity) (by linarith [sq_nonneg (c - I (p * (p * φ)))])
  have hρ := ((Bd.C' hg).mul (hS.add hM)).nmul h1
  --> hρ : ‖C g * (ψ + p) * (ψ - p)‖ ≤ g * (S + M) * e1 m M ε S
  have ρ0 := (norm_nonneg _).trans hρ
  --> ρ0 : 0 ≤ g * (S + M) * e1 m M ε S
  have h2 : |ν - μ| ≤ 2 * (M * (g * (S + M) * e1 m M ε S) + ε) := by
    have a : I (C (ν - μ) * (p * ψ)) = I (p * (C g * (ψ + p) * (ψ - p)) * ψ + (Wf V g μ p * p - lap p) * ψ) := by
      apply I_div (ψ * d 0 p - p * d 0 ψ) (ψ * d 1 p - p * d 1 ψ)
      --> ⊢ C (ν - μ) * (p * ψ) = p * (C g * (ψ + p) * (ψ - p)) * ψ + (Wf V g μ p * p - lap p) * ψ + d 0 (ψ * d 0 p - p * d 0 ψ) + d 1 (ψ * d 1 p - p * d 1 ψ)
      simp only [lap, Wf, d_mul, d_sub, map_sub] at eq ⊢; /-> eq : d 0 (d 0 ψ) + d 1 (d 1 ψ) = (V + C g * ψ ^ 2 - C ν) * ψ  ⊢ (C ν - C μ) * (p * ψ) = p * (C g * (ψ + p) * (ψ - p)) * ψ + ((V + C g * p ^ 2 - C μ) * p - (d 0 (d 0 p) + d 1 (d 1 p))) * ψ + (ψ * d 0 (d 0 p) + d 0 p * d 0 ψ - (p * d 0 (d 0 ψ) + d 0 ψ * d 0 p)) + (ψ * d 1 (d 1 p) + d 1 p * d 1 ψ - (p * d 1 (d 1 ψ) + d 1 ψ * d 1 p)) -/ linear_combination p * eq
    rw [I_Cmul, I_add] at a
    --> a : (ν - μ) * I (p * ψ) = I (p * (C g * (ψ + p) * (ψ - p)) * ψ) + I ((Wf V g μ p * p - lap p) * ψ)
    have b := (abs_add_le _ _).trans (add_le_add (cs_le' (hM.nmul hρ) n1) (cs_le' hr n1))
    --> b : |I (p * (C g * (ψ + p) * (ψ - p)) * ψ) + I ((Wf V g μ p * p - lap p) * ψ)| ≤ M * (g * (S + M) * e1 m M ε S) * 1 + ε * 1
    rw [← a, abs_mul, abs_of_nonneg hs] at b
    --> b : |ν - μ| * I (p * ψ) ≤ M * (g * (S + M) * e1 m M ε S) * 1 + ε * 1
    have c : ‖ψ - p‖ ^ 2 ≤ 1 := pow_le_one₀ (norm_nonneg _) (h1.trans small)
    linarith [mul_le_mul_of_nonneg_left (show 1 / 2 ≤ I (p * ψ) by linarith) (abs_nonneg (ν - μ))]
  have h3 : ‖Wf V g ν ψ - Wf V g μ p‖ ≤ e2 g m M ε S := by
    rw [show Wf V g ν ψ - Wf V g μ p = C g * (ψ + p) * (ψ - p) - C (ν - μ) by simp only [Wf, map_sub]; /-> ⊢ V + C g * ψ ^ 2 - C ν - (V + C g * p ^ 2 - C μ) = C g * (ψ + p) * (ψ - p) - (C ν - C μ) -/ ring]
    --> ⊢ ‖C g * (ψ + p) * (ψ - p) - C (ν - μ)‖ ≤ e2 g m M ε S
    refine (norm_sub_le_of_le hρ ((norm_C _).le.trans h2)).trans (le_of_eq ?_)
    --> ⊢ g * (S + M) * e1 m M ε S + 2 * (M * (g * (S + M) * e1 m M ε S) + ε) = e2 g m M ε S
    unfold e2; /-> ⊢ … = g * (S + M) * e1 m M ε S * (1 + 2 * M) + 2 * ε -/ ring
  refine ⟨h1, by unfold e2; linarith, h3, ?_⟩
  --> ⊢ ‖ψ - p‖ + ‖lap (ψ - p)‖ ≤ e3 g G m M ε S
  rw [show lap (ψ - p) = ψ * (Wf V g ν ψ - Wf V g μ p) + Wf V g μ p * (ψ - p) + (Wf V g μ p * p - lap p) by
    simp only [lap, d_sub] at eq ⊢; /-> eq : d 0 (d 0 ψ) + d 1 (d 1 ψ) = Wf V g ν ψ * ψ  ⊢ d 0 (d 0 ψ) - d 0 (d 0 p) + (d 1 (d 1 ψ) - d 1 (d 1 p)) = … + (Wf V g μ p * p - (d 0 (d 0 p) + d 1 (d 1 p))) -/ linear_combination eq]
  --> ⊢ ‖ψ - p‖ + ‖ψ * (Wf V g ν ψ - Wf V g μ p) + Wf V g μ p * (ψ - p) + (Wf V g μ p * p - lap p)‖ ≤ e3 g G m M ε S
  have := norm_add_le_of_le (norm_add_le_of_le (hS.nmul h3) (hG.nmul h1)) hr
  --> this : ‖ψ * (Wf V g ν ψ - Wf V g μ p) + Wf V g μ p * (ψ - p) + (Wf V g μ p * p - lap p)‖ ≤ S * e2 g m M ε S + G * e1 m M ε S + ε
  unfold e3; /-> ⊢ … ≤ S * e2 g m M ε S + (G + 1) * e1 m M ε S + ε -/ linarith

def flow (ψ θ : A) : ℝ := I (ψ ^ 2 * ((1 + d 0 θ) ^ 2 + d 1 θ ^ 2))
def Fq (W ψ u : A) : ℝ := 1 + I (W * u ^ 2 - u * lap u - C 4 * (u * d 0 ψ))

lemma flow_bounds {W ψ u : A} {m M s} (hm : 0 < m) (pos : ∀ r, m ≤ ψ r) (hM : Bd ψ M) (hn : I (ψ ^ 2) = 1)
    (eq : lap ψ = W * ψ) (hs : ‖W * u - (lap u + 2 * d 0 ψ)‖ ≤ s) :
    (∃ θ, flow ψ θ = Fq W ψ u) ∧ ∀ θ, Fq W ψ u - 2 * (M / m) ^ 2 * s ^ 2 ≤ flow ψ θ := by
  obtain ⟨τ, rfl⟩ := divide (fun r => hm.trans_le (pos r)) u
  --> τ : A;  hs : ‖W * (ψ * τ) - (lap (ψ * τ) + 2 * d 0 ψ)‖ ≤ s
  --> ⊢ (∃ θ, flow ψ θ = Fq W ψ (ψ * τ)) ∧ ∀ (θ : A), Fq W ψ (ψ * τ) - 2 * (M / m) ^ 2 * s ^ 2 ≤ flow ψ θ
  have d2 : ∀ i, d i 2 = 0 := fun i => d_C i 2
  have a : flow ψ τ = Fq W ψ (ψ * τ) := by
    rw [Fq, ← hn, ← I_add]
    --> ⊢ flow ψ τ = I (ψ ^ 2 + (W * (ψ * τ) ^ 2 - ψ * τ * lap (ψ * τ) - C 4 * (ψ * τ * d 0 ψ)))
    apply I_div (ψ * τ * d 0 (ψ * τ) - τ * τ * ψ * d 0 ψ + 2 * ψ * ψ * τ) (ψ * τ * d 1 (ψ * τ) - τ * τ * ψ * d 1 ψ)
    --> ⊢ ψ ^ 2 * ((1 + d 0 τ) ^ 2 + d 1 τ ^ 2) = ψ ^ 2 + … + d 0 (ψ * τ * d 0 (ψ * τ) - τ * τ * ψ * d 0 ψ + 2 * ψ * ψ * τ) + d 1 (ψ * τ * d 1 (ψ * τ) - τ * τ * ψ * d 1 ψ)
    simp only [lap, d_mul, d_sub, d_add, d2, map_ofNat] at eq ⊢; /-> eq : d 0 (d 0 ψ) + d 1 (d 1 ψ) = W * ψ  ⊢ (long) -/ linear_combination (τ ^ 2 * ψ) * eq
  refine ⟨⟨τ, a⟩, fun θ => ?_⟩
  --> θ : A
  obtain ⟨c, hc⟩ := poi hm pos hM (θ - τ)
  --> c : ℝ;  hc : ‖ψ * (θ - τ - C c)‖ ^ 2 ≤ 2 * (M / m) ^ 2 * I (ψ ^ 2 * gs (θ - τ))
  have b : flow ψ θ = flow ψ τ + I (ψ ^ 2 * gs (θ - τ)) +
      2 * I ((W * (ψ * τ) - (lap (ψ * τ) + 2 * d 0 ψ)) * (ψ * (θ - τ - C c))) := by
    rw [flow, flow, ← I_Cmul, ← I_add, ← I_add]
    --> ⊢ I (ψ ^ 2 * ((1 + d 0 θ) ^ 2 + d 1 θ ^ 2)) = I (ψ ^ 2 * ((1 + d 0 τ) ^ 2 + d 1 τ ^ 2) + ψ ^ 2 * gs (θ - τ) + C 2 * …)
    apply I_div (2 * ψ * ψ * (θ - τ - C c) * (1 + d 0 τ)) (2 * ψ * ψ * (θ - τ - C c) * d 1 τ)
    --> ⊢ ψ ^ 2 * ((1 + d 0 θ) ^ 2 + d 1 θ ^ 2) = … + … + d 0 (2 * ψ * ψ * (θ - τ - C c) * (1 + d 0 τ)) + d 1 (2 * ψ * ψ * (θ - τ - C c) * d 1 τ)
    simp only [lap, gs, d_mul, d_sub, d_add, d2, d_C, d_one, map_ofNat] at eq ⊢
    --> eq : d 0 (d 0 ψ) + d 1 (d 1 ψ) = W * ψ  ⊢ (long)
    linear_combination (2 * τ * ψ * (θ - τ - C c)) * eq
  have k := (abs_le.1 (cs_le' hs (le_refl ‖ψ * (θ - τ - C c)‖))).1
  --> k : -(s * ‖ψ * (θ - τ - C c)‖) ≤ I ((W * (ψ * τ) - (lap (ψ * τ) + 2 * d 0 ψ)) * (ψ * (θ - τ - C c)))
  have M0 : 0 < M := hm.trans_le ((pos 0).trans ((le_abs_self _).trans (hM 0)))
  have K0 : 0 < 2 * (M / m) ^ 2 := by positivity
  generalize 2 * (M / m) ^ 2 = K at *
  --> K : ℝ;  hc : ‖ψ * (θ - τ - C c)‖ ^ 2 ≤ K * I (ψ ^ 2 * gs (θ - τ));  K0 : 0 < K
  --> ⊢ Fq W ψ (ψ * τ) - K * s ^ 2 ≤ flow ψ θ
  generalize ‖ψ * (θ - τ - C c)‖ = x at *
  --> x : ℝ;  k : -(s * x) ≤ I ((W * (ψ * τ) - (lap (ψ * τ) + 2 * d 0 ψ)) * (ψ * (θ - τ - C c)))
  --> hc : x ^ 2 ≤ K * I (ψ ^ 2 * gs (θ - τ))
  have : 2 * s * x - K * s ^ 2 ≤ I (ψ ^ 2 * gs (θ - τ)) :=
    le_of_mul_le_mul_left (by linarith [sq_nonneg (x - K * s)]) K0
  linarith

/-- The residual of the adjoint equation. -/
def resW (W : A) (g l : ℝ) (p u w : A) : A :=
  W * w + p * (C g * (C 2 * (p * w) - u ^ 2 - sw u ^ 2) - C (2 * l)) - (lap w + 2 * (d 0 u + sw (d 0 u)))

lemma lagrange {V g μ ν l M ε a b} {p ψ u w : A} (hg : 0 ≤ g) (hp : Bd p M) (hu : Bd u M) (hw : Bd w M)
    (pn : I (p ^ 2) = 1) (hn : I (ψ ^ 2) = 1) (eq : lap ψ = Wf V g ν ψ * ψ) (sp : sw p = p) (sψ : sw ψ = ψ)
    (hr : ‖resW (Wf V g μ p) g l p u w‖ ≤ ε) (hc : |I (u ^ 2) - I (w * p)| ≤ ε)
    (h1 : ‖ψ - p‖ ≤ a) (h2 : |ν - μ| ≤ b) (h3 : ‖Wf V g ν ψ - Wf V g μ p‖ ≤ b) :
    |Fq (Wf V g ν ψ) ψ u - (Fq (Wf V g μ p) p u - I (w * (Wf V g μ p * p - lap p)))| ≤
      (2 * g * M ^ 2 + |l|) * a ^ 2 + M * a * b + ε * (a + b) := by
  have s := I_sw ((C 2 * d 0 u + C g * p * u ^ 2) * (ψ - p))
  --> s : I (sw ((C 2 * d 0 u + C g * p * u ^ 2) * (ψ - p))) = I ((C 2 * d 0 u + C g * p * u ^ 2) * (ψ - p))
  simp only [map_mul sw, map_add sw, map_sub sw, map_pow sw, sw_C, sp, sψ] at s
  --> s : I ((C 2 * sw (d 0 u) + C g * p * sw u ^ 2) * (ψ - p)) = I ((C 2 * d 0 u + C g * p * u ^ 2) * (ψ - p))
  have e : I ((Wf V g ν ψ * u ^ 2 - u * lap u - C 4 * (u * d 0 ψ)) - (Wf V g μ p * u ^ 2 - u * lap u - C 4 * (u * d 0 p))
      + w * (Wf V g μ p * p - lap p)) =
      I ((C g * (u ^ 2 - w * p) + C l) * (ψ - p) * (ψ - p) - resW (Wf V g μ p) g l p u w * (ψ - p)
        - w * (ψ - p) * (Wf V g ν ψ - Wf V g μ p) - C (ν - μ) * (u ^ 2 - w * p) - C l * (ψ ^ 2 - p ^ 2)
        + (C 2 * d 0 u + C g * p * u ^ 2) * (ψ - p) - (C 2 * sw (d 0 u) + C g * p * sw u ^ 2) * (ψ - p)) := by
    apply I_div ((ψ - p) * -d 0 w + w * d 0 (ψ - p) - C 4 * u * (ψ - p)) ((ψ - p) * -d 1 w + w * d 1 (ψ - p))
    --> ⊢ … + w * (Wf V g μ p * p - lap p) = … - … + d 0 ((ψ - p) * -d 0 w + w * d 0 (ψ - p) - C 4 * u * (ψ - p)) + d 1 ((ψ - p) * -d 1 w + w * d 1 (ψ - p))
    simp only [d_mul, d_sub, d_add, d_neg, d_C]
    --> ⊢ … = … + ((ψ - p) * -d 0 (d 0 w) + -d 0 w * (d 0 ψ - d 0 p) + (w * (d 0 (d 0 ψ) - d 0 (d 0 p)) + (d 0 ψ - d 0 p) * d 0 w) - (C 4 * u * (d 0 ψ - d 0 p) + (ψ - p) * (C 4 * d 0 u + u * 0))) + ((ψ - p) * -d 1 (d 1 w) + -d 1 w * (d 1 ψ - d 1 p) + (w * (d 1 (d 1 ψ) - d 1 (d 1 p)) + (d 1 ψ - d 1 p) * d 1 w))
    simp only [resW, lap, Wf, map_ofNat, map_mul C, map_sub C] at eq ⊢
    --> eq : d 0 (d 0 ψ) + d 1 (d 1 ψ) = (V + C g * ψ ^ 2 - C ν) * ψ  ⊢ (long)
    linear_combination (-w) * eq
  have k1 := abs_le.1 (cs_le' ((((Bd.C' hg).mul (hu.sq.sub (hw.mul hp))).add (Bd.C l)).nmul h1) h1)
  --> k1 : -((g * (M ^ 2 + M * M) + |l|) * a * a) ≤ I ((C g * (u ^ 2 - w * p) + C l) * (ψ - p) * (ψ - p)) ∧ I ((C g * (u ^ 2 - w * p) + C l) * (ψ - p) * (ψ - p)) ≤ (g * (M ^ 2 + M * M) + |l|) * a * a
  have k2 := abs_le.1 (cs_le' hr h1)
  --> k2 : -(ε * a) ≤ I (resW (Wf V g μ p) g l p u w * (ψ - p)) ∧ I (resW (Wf V g μ p) g l p u w * (ψ - p)) ≤ ε * a
  have k3 := abs_le.1 (cs_le' (hw.nmul h1) h3)
  --> k3 : -(M * a * b) ≤ I (w * (ψ - p) * (Wf V g ν ψ - Wf V g μ p)) ∧ I (w * (ψ - p) * (Wf V g ν ψ - Wf V g μ p)) ≤ M * a * b
  have k4 := abs_le.1 ((abs_mul _ _).le.trans (mul_le_mul h2 hc (abs_nonneg _) ((abs_nonneg _).trans h2)))
  --> k4 : -(b * ε) ≤ (ν - μ) * (I (u ^ 2) - I (w * p)) ∧ (ν - μ) * (I (u ^ 2) - I (w * p)) ≤ b * ε
  simp only [Fq, I_add, I_sub, I_Cmul, hn, pn] at e ⊢
  --> e : I (Wf V g ν ψ * u ^ 2) - I (u * lap u) - 4 * I (u * d 0 ψ) - (I (Wf V g μ p * u ^ 2) - I (u * lap u) - 4 * I (u * d 0 p)) + I (w * (Wf V g μ p * p - lap p)) = I (… * (ψ - p)) - I (resW (Wf V g μ p) g l p u w * (ψ - p)) - I (w * (ψ - p) * (Wf V g ν ψ - Wf V g μ p)) - (ν - μ) * (I (u ^ 2) - I (w * p)) - l * (1 - 1) + I ((C 2 * d 0 u + C g * p * u ^ 2) * (ψ - p)) - I (… * (ψ - p))
  --> ⊢ |1 + (I (Wf V g ν ψ * u ^ 2) - I (u * lap u) - 4 * I (u * d 0 ψ)) - (1 + (I (Wf V g μ p * u ^ 2) - I (u * lap u) - 4 * I (u * d 0 p)) - I (w * (Wf V g μ p * p - lap p)))| ≤ …
  rw [abs_le]; /-> ⊢ -(… + ε * (a + b)) ≤ 1 + (I (Wf V g ν ψ * u ^ 2) - I (u * lap u) - 4 * I (u * d 0 ψ)) - (1 + (I (Wf V g μ p * u ^ 2) - I (u * lap u) - 4 * I (u * d 0 p)) - I (w * (Wf V g μ p * p - lap p))) ∧ 1 + (I (Wf V g ν ψ * u ^ 2) - I (u * lap u) - 4 * I (u * d 0 ψ)) - (1 + (I (Wf V g μ p * u ^ 2) - I (u * lap u) - 4 * I (u * d 0 p)) - I (w * (Wf V g μ p * p - lap p))) ≤ (2 * g * M ^ 2 + |l|) * a ^ 2 + M * a * b + ε * (a + b) -/ constructor <;> linarith

/-- The bound on the distance from the Lagrangian's value to the superfluid fraction. -/
def err (g G m M ε l : ℝ) : ℝ :=
  (2 * g * M ^ 2 + |l|) * e1 m M ε (2 * M) ^ 2 + M * e1 m M ε (2 * M) * e2 g m M ε (2 * M)
    + ε * (e1 m M ε (2 * M) + e2 g m M ε (2 * M))
    + 2 * (2 * M / (m / 2)) ^ 2 * (ε + M * e2 g m M ε (2 * M) + 2 * e3 g G m M ε (2 * M)) ^ 2

lemma energy_eq {V : A} (hV : ∀ r, V r = 2 * potential r) (f : A) : 2 * energy f = En V (2 * coupling) f := by
  rw [En, ← I_Cmul, ← I_add, energy, ← integral_const_mul]
  --> ⊢ ∫ (a : Plane) in cell, 2 * (gradientSquared (↑f) a / 2 + potential a * ↑f a ^ 2 + coupling / 2 * ↑f a ^ 4) = I (gs f + V * f ^ 2 + C (2 * coupling / 2) * f ^ 4)
  refine integral_congr_ae (Eventually.of_forall fun r => ?_)
  --> r : Plane  ⊢ (fun a => …) r = ↑… r
  simp only [gradientSquared, Fin.sum_univ_two, gs, add_ap, mul_ap, pow_ap, C_ap, d_ap, hV]; /-> ⊢ 2 * (((fderiv ℝ (↑f) r) (Pi.single 0 1) ^ 2 + (fderiv ℝ (↑f) r) (Pi.single 1 1) ^ 2) / 2 + potential r * ↑f r ^ 2 + coupling / 2 * ↑f r ^ 4) = (fderiv ℝ (↑f) r) (Pi.single 0 1) ^ 2 + (fderiv ℝ (↑f) r) (Pi.single 1 1) ^ 2 + 2 * potential r * ↑f r ^ 2 + 2 * coupling / 2 * ↑f r ^ 4 -/ ring
lemma flow_eq (f θ : A) : ∫ r in cell, f r ^ 2 * gradientSquared (fun s => s 0 + θ s) r = flow f θ := by
  refine integral_congr_ae (Eventually.of_forall fun r => ?_)
  --> r : Plane
  --> ⊢ (fun r => ↑f r ^ 2 * gradientSquared (fun s => s 0 + ↑θ s) r) r = ↑(f ^ 2 * ((1 + d 0 θ) ^ 2 + d 1 θ ^ 2)) r
  have : fderiv ℝ (fun s : Plane => s 0 + θ s) r = _ := ((pr 0).hasFDerivAt.add (θ.diff r).hasFDerivAt).fderiv
  --> this : fderiv ℝ (fun s => s 0 + ↑θ s) r = pr 0 + fderiv ℝ (↑θ) r
  simp [gradientSquared, this, pr, d_ap]

theorem enclose {V p u w : A} {g Vm μ l G m M ε Λ δ lo hi : ℝ} (Vp : ∀ r, V r = 2 * potential r) (gc : g = 2 * coupling)
    (hg : 0 ≤ g) (hV : Bd V Vm) (tp : p ∈ TP) (pn : I (p ^ 2) = 1) (sp : sw p = p)
    (hm : 0 < m) (pos : ∀ r, m ≤ p r) (hp : Bd p M) (hu : Bd u M) (hw : Bd w M) (hG : Bd (Wf V g μ p) G)
    (r1 : ‖Wf V g μ p * p - lap p‖ ≤ ε) (r2 : ‖Wf V g μ p * u - (lap u + 2 * d 0 p)‖ ≤ ε)
    (r3 : ‖resW (Wf V g μ p) g l p u w‖ ≤ ε) (r4 : |I (u ^ 2) - I (w * p)| ≤ ε)
    (s1 : e1 m M ε (2 + 8 * Vm + 2 * g) ≤ 1) (s2 : 4 * e3 g G m M ε (2 + 8 * Vm + 2 * g) ≤ m)
    (s3 : e1 m M ε (2 * M) ≤ 1)
    (val : |Fq (Wf V g μ p) p u - I (w * (Wf V g μ p * p - lap p)) - Λ| ≤ δ)
    (hlo : lo ≤ Λ - (δ + err g G m M ε l)) (hhi : Λ + (δ + err g G m M ε l) < hi) : Claim lo ∧ ¬Claim hi := by
  obtain ⟨ψ, ν, hn, eq, hE, hB, hs⟩ : ∃ ψ ν, I (ψ ^ 2) = 1 ∧ lap ψ = Wf V g ν ψ * ψ ∧ En V g ψ ≤ En V g p ∧
      Bd ψ (2 + 8 * Vm + 2 * g) ∧ 0 ≤ I (p * ψ) := by
    obtain ⟨ψ, ν, hn, eq, hE, hB⟩ := exists_sol hg hV tp pn
    --> ψ : A;  ν : ℝ;  hn : I (ψ ^ 2) = 1;  eq : lap ψ = Wf V g ν ψ * ψ;  hE : En V g ψ ≤ En V g p
    --> hB : Bd ψ (2 + 8 * Vm + 2 * g)
    rcases le_total 0 (I (p * ψ)) with h | h
    --> h : 0 ≤ I (p * ψ)
    · exact ⟨ψ, ν, hn, eq, hE, hB, h⟩
    --> h : I (p * ψ) ≤ 0
    refine ⟨-ψ, ν, by simpa, ?_, ?_, fun r => by simpa using hB r, by simpa⟩
    --> ⊢ lap (-ψ) = Wf V g ν (-ψ) * -ψ
    · simp only [lap, Wf, d_neg] at eq ⊢; /-> eq : d 0 (d 0 ψ) + d 1 (d 1 ψ) = (V + C g * ψ ^ 2 - C ν) * ψ  ⊢ -d 0 (d 0 ψ) + -d 1 (d 1 ψ) = (V + C g * (-ψ) ^ 2 - C ν) * -ψ -/ linear_combination -eq
    --> ⊢ En V g (-ψ) ≤ En V g p
    · simpa only [En, gs, d_neg, neg_sq, show (-ψ) ^ 4 = ψ ^ 4 by ring] using hE
  have near := fun r => abs_le.1 (sob (ψ - p) r)
  --> near : ∀ (r : Plane), -(2 * (‖ψ - p‖ + ‖lap (ψ - p)‖)) ≤ ↑(ψ - p) r ∧ ↑(ψ - p) r ≤ 2 * (‖ψ - p‖ + ‖lap (ψ - p)‖)
  simp only [sub_ap] at near
  --> near : ∀ (r : Plane), -(2 * (‖ψ - p‖ + ‖lap (ψ - p)‖)) ≤ ↑ψ r - ↑p r ∧ ↑ψ r - ↑p r ≤ 2 * (‖ψ - p‖ + ‖lap (ψ - p)‖)
  have c0 := (close hg hm pos hp hG pn r1 hn eq hE hs hB s1).2.2.2
  --> c0 : ‖ψ - p‖ + ‖lap (ψ - p)‖ ≤ e3 g G m M ε (2 + 8 * Vm + 2 * g)
  have ψpos : ∀ r, m / 2 ≤ ψ r := fun r => by linarith [(near r).1, pos r]
  have ψM : Bd ψ (2 * M) := fun r => by
    --> r : Plane  ⊢ |↑ψ r| ≤ 2 * M
    rw [abs_of_nonneg (by linarith [ψpos r])]; /-> ⊢ ↑ψ r ≤ 2 * M -/ linarith [(near r).2, pos r, (abs_le.1 (hp r)).2]
  obtain ⟨c1, c2, c3, c4⟩ := close hg hm pos hp hG pn r1 hn eq hE hs ψM s3
  --> c1 : ‖ψ - p‖ ≤ e1 m M ε (2 * M);  c2 : |ν - μ| ≤ e2 g m M ε (2 * M)
  --> c3 : ‖Wf V g ν ψ - Wf V g μ p‖ ≤ e2 g m M ε (2 * M)
  --> c4 : ‖ψ - p‖ + ‖lap (ψ - p)‖ ≤ e3 g G m M ε (2 * M)
  have gr := fun f => ground hg (half_pos hm) ψpos hn eq (f := f)
  --> gr : ∀ (f : A), I (f ^ 2) = 1 → En V g ψ ≤ En V g f ∧ (En V g f ≤ En V g ψ → f ^ 2 = ψ ^ 2)
  have sψ : sw ψ = ψ := by
    have sV : sw V = V := by ext r; simp [sw_ap, Vp, potential]; /-> r : Plane  ⊢ height * Real.sin (Real.pi * r 1) ^ 2 * Real.sin (Real.pi * r 0) ^ 2 = height * Real.sin (Real.pi * r 0) ^ 2 * Real.sin (Real.pi * r 1) ^ 2 -/ ring
    have := (gr (sw ψ) (by rw [← map_pow, I_sw, hn])).2 (le_of_eq (by
      --> ⊢ En V g (sw ψ) = En V g ψ
      rw [En, En, ← I_sw (gs ψ + _), ← I_sw (ψ ^ 4)]
      --> ⊢ I (gs (sw ψ) + V * sw ψ ^ 2) + g / 2 * I (sw ψ ^ 4) = I (sw (gs ψ + V * ψ ^ 2)) + g / 2 * I (sw (ψ ^ 4))
      simp only [gs, map_add, map_mul, map_pow, sw_d0, sw_d1, sV, add_comm]))
    --> this : sw ψ ^ 2 = ψ ^ 2
    ext r
    --> r : Plane  ⊢ ↑(sw ψ) r = ↑ψ r
    exact (sq_eq_sq₀ ((half_pos hm).le.trans (ψpos _)) ((half_pos hm).le.trans (ψpos _))).1 (congrArg (·.fn r) this)
  have L := abs_le.1 (lagrange hg hp hu hw pn hn eq sp sψ r3 r4 c1 c2 c3)
  have res : ‖Wf V g ν ψ * u - (lap u + 2 * d 0 ψ)‖ ≤ ε + M * e2 g m M ε (2 * M) + 2 * e3 g G m M ε (2 * M) := by
    refine le_of_eq_of_le (congrArg _ ?_)
      (norm_sub_le_of_le (norm_add_le_of_le r2 (hu.nmul c3)) ((Bd.C' zero_le_two).nmul ((d_le 0 _).trans c4)))
    --> ⊢ … = Wf V g μ p * u - (lap u + 2 * d 0 p) + u * (Wf V g ν ψ - Wf V g μ p) - C 2 * d 0 (ψ - p)
    simp only [d_sub, map_ofNat]; /-> ⊢ … = … - 2 * (d 0 ψ - d 0 p) -/ ring
  obtain ⟨⟨τ, hτ⟩, low⟩ := flow_bounds (half_pos hm) ψpos ψM hn eq res
  --> low : ∀ (θ : A), Fq (Wf V g ν ψ) ψ u - 2 * (2 * M / (m / 2)) ^ 2 * (ε + M * e2 g m M ε (2 * M) + 2 * e3 g G m M ε (2 * M)) ^ 2 ≤ flow ψ θ
  --> τ : A;  hτ : flow ψ τ = Fq (Wf V g ν ψ) ψ u
  have en := energy_eq Vp
  --> en : ∀ (f : A), 2 * energy ↑f = En V (2 * coupling) f
  rw [← gc] at en
  --> en : ∀ (f : A), 2 * energy ↑f = En V g f
  rw [abs_le] at val
  --> val : -δ ≤ … ∧ Fq (Wf V g μ p) p u - I (w * (Wf V g μ p * p - lap p)) - Λ ≤ δ
  unfold err at hlo hhi
  --> hlo : lo ≤ Λ - (δ + ((2 * g * M ^ 2 + |l|) * e1 m M ε (2 * M) ^ 2 + M * e1 m M ε (2 * M) * e2 g m M ε (2 * M) + ε * (e1 m M ε (2 * M) + e2 g m M ε (2 * M)) + 2 * (2 * M / (m / 2)) ^ 2 * (ε + M * e2 g m M ε (2 * M) + 2 * e3 g G m M ε (2 * M)) ^ 2))
  --> hhi : Λ + (δ + ((2 * g * M ^ 2 + |l|) * e1 m M ε (2 * M) ^ 2 + M * e1 m M ε (2 * M) * e2 g m M ε (2 * M) + ε * (e1 m M ε (2 * M) + e2 g m M ε (2 * M)) + 2 * (2 * M / (m / 2)) ^ 2 * (ε + M * e2 g m M ε (2 * M) + 2 * e3 g G m M ε (2 * M)) ^ 2)) < hi
  constructor
  --> ⊢ Claim lo
  · intro f hf min θ hθ
    --> f : Plane → ℝ;  hf : IsState f;  min : ∀ (φ : Plane → ℝ), IsState φ → energy f ≤ energy φ
    --> θ : Plane → ℝ;  hθ : IsPeriodic θ
    --> ⊢ lo ≤ ∫ (r : Plane) in cell, f r ^ 2 * gradientSquared (fun s => s 0 + θ s) r
    have := (gr (mk f hf.1) hf.2).2 (by rw [← en, ← en, mk_ap]; /-> ⊢ 2 * energy f ≤ 2 * energy ↑ψ -/ linarith [min ψ ⟨ψ.per, hn⟩])
    --> this : mk f ⋯ ^ 2 = ψ ^ 2
    refine le_trans ?_ (flow_eq (mk f hf.1) (mk θ hθ)).ge
    --> ⊢ lo ≤ flow (mk f ⋯) (mk θ hθ)
    rw [flow, this, ← flow]
    --> ⊢ lo ≤ flow ψ (mk θ hθ)
    linarith [low (mk θ hθ)]
  --> ⊢ ¬Claim hi
  · intro H
    --> H : Claim hi  ⊢ False
    have := H ψ ⟨ψ.per, hn⟩ (fun f hf => by
      --> f : Plane → ℝ;  hf : IsState f  ⊢ energy ↑ψ ≤ energy f
      have := (gr (mk f hf.1) hf.2).1
      --> this : En V g ψ ≤ En V g (mk f ⋯)
      rw [← en, ← en, mk_ap] at this; linarith) τ τ.per
    --> this : hi ≤ ∫ (r : Plane) in cell, ↑ψ r ^ 2 * gradientSquared (fun s => s 0 + ↑τ s) r
    rw [flow_eq] at this
    --> this : hi ≤ flow ψ τ
    have : 0 ≤ 2 * (2 * M / (m / 2)) ^ 2 * (ε + M * e2 g m M ε (2 * M) + 2 * e3 g G m M ε (2 * M)) ^ 2 := by positivity
    linarith

end GP
end

/-! ## 4. Trigonometric series: derivatives, Parseval's identity, quadrature, fast evaluation and positivity -/
noncomputable section
namespace GP
open Finset Real

lemma cs_mul (k l α k' l' β) : cs k l α * cs k' l' β =
    C (1 / 2) * (cs (k + k') (l + l') (α + β) + cs (k - k') (l - l') (α - β)) := by
  have h : ∀ a b c e : ℝ, c = a + b → e = a - b → cos a * cos b = 1 / 2 * (cos c + cos e) := by
    rintro a b _ _ rfl rfl; rw [cos_add, cos_sub]; /-> a b : ℝ  ⊢ cos a * cos b = 1 / 2 * (cos a * cos b - sin a * sin b + (cos a * cos b + sin a * sin b)) -/ ring
  ext r; /-> r : Plane  ⊢ ↑(cs k l α * cs k' l' β) r = ↑(C (1 / 2) * (cs (k + k') (l + l') (α + β) + cs (k - k') (l - l') (α - β))) r -/ refine h _ _ _ _ ?_ ?_ <;> push_cast <;> ring
lemma cs_zero (α) : cs 0 0 α = C (cos α) := by ext r; /-> r : Plane  ⊢ ↑(cs 0 0 α) r = ↑(C (cos α)) r -/ simp [cs_ap]
lemma I_cs (k l α) : I (cs k l α) = if k = 0 ∧ l = 0 then cos α else 0 := by
  split_ifs with h
  --> h : k = 0 ∧ l = 0  ⊢ I (cs k l α) = cos α
  · rw [h.1, h.2, cs_zero, I_C]
  --> h : ¬(k = 0 ∧ l = 0)  ⊢ I (cs k l α) = 0
  have a := I_d 0 (cs k l (α - π / 2)); have b := I_d 1 (cs k l (α - π / 2))
  --> a : I (d 0 (cs k l (α - π / 2))) = 0;  b : I (d 1 (cs k l (α - π / 2))) = 0
  rw [d0_cs, I_Cmul, sub_add_cancel] at a; rw [d1_cs, I_Cmul, sub_add_cancel] at b
  --> a : 2 * π * ↑k * I (cs k l α) = 0;  b : 2 * π * ↑l * I (cs k l α) = 0
  simp at a b; /-> a : k = 0 ∨ I (cs k l α) = 0;  b : l = 0 ∨ I (cs k l α) = 0 -/ tauto

def wt (k : ℕ) : ℝ := if k = 0 then 1 else 2
def Ser (n : ℕ) (α β : ℝ) (c : ℕ → ℕ → ℝ) : A :=
  ∑ l ∈ range n, ∑ k ∈ range n, C (wt k * wt l * c k l) * (cs k 0 α * cs 0 l β)
lemma Ser_ap (n α β c r) : Ser n α β c r = ∑ l ∈ range n, ∑ k ∈ range n,
    wt k * wt l * c k l * (cos (k * (2 * π * r 0) + α) * cos (l * (2 * π * r 1) + β)) := by
  simp [Ser, cs_ap]
lemma Ser_TP (n α β c) : Ser n α β c ∈ TP :=
  sum_mem fun _ _ => sum_mem fun _ _ => mul_mem (TP.algebraMap_mem _) (mul_mem (cs_TP ..) (cs_TP ..))
lemma sum2 {n : ℕ} {M} [AddCommMonoid M] {f g : ℕ → ℕ → M} (h : ∀ l k, f l k = g l k) :
    ∑ l ∈ range n, ∑ k ∈ range n, f l k = ∑ l ∈ range n, ∑ k ∈ range n, g l k := by simp only [h]
lemma Ser_d0 (n α β c) : d 0 (Ser n α β c) = Ser n (α + π / 2) β fun k l => 2 * π * k * c k l := by
  simp only [Ser, d_sum]; refine sum2 fun l k => ?_
  --> l k : ℕ
  --> ⊢ d 0 (C (wt k * wt l * c k l) * (cs (↑k) 0 α * cs 0 (↑l) β)) = C (wt k * wt l * (2 * π * ↑k * c k l)) * (cs (↑k) 0 (α + π / 2) * cs 0 (↑l) β)
  simp [d0_cs, -map_mul]; simp only [map_mul]; /-> ⊢ C (wt k) * C (wt l) * C (c k l) * (cs 0 (↑l) β * (C 2 * C π * C ↑k * cs (↑k) 0 (α + π / 2))) = C (wt k) * C (wt l) * (C 2 * C π * C ↑k * C (c k l)) * … -/ ring
lemma Ser_d1 (n α β c) : d 1 (Ser n α β c) = Ser n α (β + π / 2) fun k l => 2 * π * l * c k l := by
  simp only [Ser, d_sum]; refine sum2 fun l k => ?_
  --> l k : ℕ
  --> ⊢ d 1 (C (wt k * wt l * c k l) * (cs (↑k) 0 α * cs 0 (↑l) β)) = C (wt k * wt l * (2 * π * ↑l * c k l)) * (cs (↑k) 0 α * cs 0 (↑l) (β + π / 2))
  simp [d1_cs, -map_mul]; simp only [map_mul]; /-> ⊢ C (wt k) * C (wt l) * C (c k l) * (cs (↑k) 0 α * (C 2 * C π * C ↑l * cs 0 (↑l) (β + π / 2))) = C (wt k) * C (wt l) * (C 2 * C π * C ↑l * C (c k l)) * … -/ ring
lemma Ser_pi0 (n α β c) : Ser n (α + π / 2 + π / 2) β c = Ser n α β fun k l => -c k l :=
  sum2 fun l k => by simp [cs_pi]
lemma Ser_pi1 (n α β c) : Ser n α (β + π / 2 + π / 2) c = Ser n α β fun k l => -c k l :=
  sum2 fun l k => by simp [cs_pi]
lemma Ser_add (n α β a b) : Ser n α β a + Ser n α β b = Ser n α β fun k l => a k l + b k l := by
  simp only [Ser, ← sum_add_distrib]; /-> ⊢ ∑ x ∈ range n, ∑ x_1 ∈ range n, (C (wt x_1 * wt x * a x_1 x) * (cs (↑x_1) 0 α * cs 0 (↑x) β) + C (wt x_1 * wt x * b x_1 x) * (cs (↑x_1) 0 α * cs 0 (↑x) β)) = ∑ x ∈ range n, ∑ x_1 ∈ range n, C (wt x_1 * wt x * (a x_1 x + b x_1 x)) * (cs (↑x_1) 0 α * cs 0 (↑x) β) -/ exact sum2 fun l k => by simp only [map_mul, map_add]; /-> l k : ℕ  ⊢ C (wt k) * C (wt l) * C (a k l) * (cs (↑k) 0 α * cs 0 (↑l) β) + C (wt k) * C (wt l) * C (b k l) * (cs (↑k) 0 α * cs 0 (↑l) β) = C (wt k) * C (wt l) * (C (a k l) + C (b k l)) * (cs (↑k) 0 α * cs 0 (↑l) β) -/ ring
lemma Ser_C (n α β a c) : C c * Ser n α β a = Ser n α β fun k l => c * a k l := by
  simp only [Ser, mul_sum]; /-> ⊢ ∑ x ∈ range n, ∑ i ∈ range n, C c * (C (wt i * wt x * a i x) * (cs (↑i) 0 α * cs 0 (↑x) β)) = ∑ x ∈ range n, ∑ x_1 ∈ range n, C (wt x_1 * wt x * (c * a x_1 x)) * (cs (↑x_1) 0 α * cs 0 (↑x) β) -/ exact sum2 fun l k => by simp only [map_mul, map_add]; /-> l k : ℕ  ⊢ C c * (C (wt k) * C (wt l) * C (a k l) * (cs (↑k) 0 α * cs 0 (↑l) β)) = C (wt k) * C (wt l) * (C c * C (a k l)) * (cs (↑k) 0 α * cs 0 (↑l) β) -/ ring
lemma Ser_congr {n α β a b} (h : ∀ k l, a k l = b k l) : Ser n α β a = Ser n α β b := by simp only [Ser, h]
lemma Ser_lap (n α β c) : lap (Ser n α β c) = Ser n α β fun k l => -(4 * π ^ 2) * (k ^ 2 + l ^ 2) * c k l := by
  simp only [lap, Ser_d0, Ser_d1, Ser_pi0, Ser_pi1, Ser_add]; /-> ⊢ (Ser n α β fun k l => -(2 * π * ↑k * (2 * π * ↑k * c k l)) + -(2 * π * ↑l * (2 * π * ↑l * c k l))) = … -/ exact Ser_congr fun k l => by ring
lemma Ser_sw (n α β c) : sw (Ser n α β c) = Ser n β α fun k l => c l k := by
  ext r; rw [sw_ap, Ser_ap, Ser_ap, sum_comm]; /-> r : Plane  ⊢ ∑ y ∈ range n, ∑ x ∈ range n, wt y * wt x * c y x * (cos (↑y * (2 * π * ![r 1, r 0] 0) + α) * cos (↑x * (2 * π * ![r 1, r 0] 1) + β)) = ∑ l ∈ range n, ∑ k ∈ range n, wt k * wt l * c l k * (cos (↑k * (2 * π * r 0) + β) * cos (↑l * (2 * π * r 1) + α)) -/ exact sum2 fun l k => by simp; /-> l k : ℕ  ⊢ wt l * wt k * c l k * (cos (↑l * (2 * π * r 1) + α) * cos (↑k * (2 * π * r 0) + β)) = … -/ ring

lemma parseval (n α) (a b : ℕ → ℕ → ℝ) (h : α = 0 ∨ ∀ l, a 0 l = 0) :
    I (Ser n α 0 a * Ser n α 0 b) = ∑ l ∈ range n, ∑ k ∈ range n, wt k * wt l * a k l * b k l := by
  have p : ∀ k l α, I (cs k 0 α * cs 0 l 0) = I (cs k 0 α) * I (cs 0 l 0) := fun k l α => by
    --> h : α✝ = 0 ∨ ∀ (l : ℕ), a 0 l = 0;  k l : ℤ  ⊢ I (cs k 0 α * cs 0 l 0) = I (cs k 0 α) * I (cs 0 l 0)
    rw [cs_mul, I_Cmul]; by_cases k = 0 <;> by_cases l = 0 <;> simp [I_cs, *]; /-> h✝¹ : k = 0;  h✝ : l = 0  ⊢ 2⁻¹ * (cos α + cos α) = cos α -/ ring
  have q : ∀ k l k' l' : ℕ, I ((cs k 0 α * cs k' 0 α) * (cs 0 l 0 * cs 0 l' 0)) =
      if k = k' then if l = l' then ((if k = 0 then cos (α + α) else 0) + 1) / 2 / wt l else 0 else 0 := fun k l k' l' => by
    --> k l k' l' : ℕ
    --> ⊢ I (cs (↑k) 0 α * cs (↑k') 0 α * (cs 0 (↑l) 0 * cs 0 (↑l') 0)) = if k = k' then if l = l' then ((if k = 0 then cos (α + α) else 0) + 1) / 2 / wt l else 0 else 0
    have z : ∀ a b : ℕ, (a + b : ℤ) = 0 ↔ a = b ∧ a = 0 := by omega
    rw [cs_mul, cs_mul, mul_mul_mul_comm, mul_assoc, I_Cmul, I_Cmul]
    --> ⊢ 1 / 2 * (1 / 2 * I ((cs (↑k + ↑k') (0 + 0) (α + α) + cs (↑k - ↑k') (0 - 0) (α - α)) * (cs (0 + 0) (↑l + ↑l') (0 + 0) + cs (0 - 0) (↑l - ↑l') (0 - 0)))) = …
    simp only [add_zero, sub_self, add_mul, mul_add, I_add, p, I_cs, and_true, true_and, z, sub_eq_zero, Nat.cast_inj, cos_zero]
    --> ⊢ 1 / 2 * (1 / 2 * ((if k = k' ∧ k = 0 then cos (α + α) else 0) * if l = l' ∧ l = 0 then 1 else 0)) + 1 / 2 * (1 / 2 * ((if k = k' then 1 else 0) * if l = l' ∧ l = 0 then 1 else 0)) + (1 / 2 * (1 / 2 * ((if k = k' ∧ k = 0 then cos (α + α) else 0) * if l = l' then 1 else 0)) + 1 / 2 * (1 / 2 * ((if k = k' then 1 else 0) * if l = l' then 1 else 0))) = …
    by_cases e : k = k' <;> by_cases f : l = l' <;> simp [e, f]
    --> e : k = k';  f : l = l'
    --> ⊢ ((if l' = 0 then if k' = 0 then 2⁻¹ * (2⁻¹ * cos (α + α)) else 0 else 0) + if l' = 0 then 2⁻¹ * 2⁻¹ else 0) + ((if k' = 0 then 2⁻¹ * (2⁻¹ * cos (α + α)) else 0) + 2⁻¹ * 2⁻¹) = ((if k' = 0 then cos (α + α) else 0) + 1) / 2 / wt l'
    unfold wt; /-> ⊢ … = … / if l' = 0 then 1 else 2 -/ split_ifs <;> ring
  have r : ∀ (x y : ℝ) (a b c e : A), C x * (a * b) * (C y * (c * e)) = C (x * y) * ((a * c) * (b * e)) := by
    intros; rw [map_mul]; /-> a✝ b✝ c✝ e✝ : A  ⊢ C x✝ * (a✝ * b✝) * (C y✝ * (c✝ * e✝)) = C x✝ * C y✝ * (a✝ * c✝ * (b✝ * e✝)) -/ ring
  rw [Ser]; simp only [sum_mul, I_sum]
  --> ⊢ ∑ x ∈ range n, ∑ j ∈ range n, I (C (wt j * wt x * a j x) * (cs (↑j) 0 α * cs 0 (↑x) 0) * Ser n α 0 b) = …
  refine sum_congr rfl fun l hl => sum_congr rfl fun k hk => ?_
  --> l : ℕ;  hl : l ∈ range n;  k : ℕ;  hk : k ∈ range n
  --> ⊢ I (C (wt k * wt l * a k l) * (cs (↑k) 0 α * cs 0 (↑l) 0) * Ser n α 0 b) = wt k * wt l * a k l * b k l
  simp only [Ser, mul_sum, I_sum, r, I_Cmul, q, mul_ite, mul_zero, sum_ite_eq, hl, hk, if_true]
  --> ⊢ wt k * wt l * a k l * (wt k * wt l * b k l) * (((if k = 0 then cos (α + α) else 0) + 1) / 2 / wt l) = wt k * wt l * a k l * b k l
  unfold wt
  --> ⊢ ((if k = 0 then 1 else 2) * if l = 0 then 1 else 2) * a k l * (((if k = 0 then 1 else 2) * if l = 0 then 1 else 2) * b k l) * (… / if l = 0 then 1 else 2) = ((if k = 0 then 1 else 2) * if l = 0 then 1 else 2) * a k l * b k l
  rcases h with rfl | h <;> by_cases e : k = 0 <;> by_cases f : l = 0 <;> simp [*] <;> ring

/-- The Fourier coefficients of `f`, weighted by `ν ^ max |k| |l|`, add up to at most `c`. -/
inductive An (ν : ℝ) : A → ℝ → Prop
  | base (c : ℝ) (k l : ℤ) (α : ℝ) (n : ℕ) : k.natAbs ≤ n → l.natAbs ≤ n → An ν (C c * cs k l α) (|c| * ν ^ n)
  | add {f g a b} : An ν f a → An ν g b → An ν (f + g) (a + b)
variable {ν : ℝ}
lemma An.congr {f g a b} (h : An ν f a) (e : f = g) (k : a = b) : An ν g b := e ▸ k ▸ h
lemma An.const (c) : An ν (C c) |c| := (An.base c 0 0 0 0 le_rfl le_rfl).congr (by simp [cs_zero]) (by simp)
lemma An.two (c k l α k' l' β n) (h : Int.natAbs k + Int.natAbs k' ≤ n) (h' : Int.natAbs l + Int.natAbs l' ≤ n) :
    An ν (C c * (cs k l α * cs k' l' β)) (|c| * ν ^ n) :=
  ((An.base (c * (1 / 2)) (k + k') (l + l') (α + β) n (by omega) (by omega)).add
    (An.base (c * (1 / 2)) (k - k') (l - l') (α - β) n (by omega) (by omega))).congr
    (by rw [cs_mul, map_mul]; ring) (by rw [abs_mul, abs_of_pos (one_half_pos (α := ℝ))]; /-> ⊢ |c| * (1 / 2) * ν ^ n + |c| * (1 / 2) * ν ^ n = |c| * ν ^ n -/ ring)
lemma An.mul {f g a b} (h : An ν f a) (h' : An ν g b) : An ν (f * g) (a * b) := by
  induction h with
  --> a✝¹ : An ν f✝ a✝²;  a✝ : An ν g✝ b✝;  x : An ν (f✝ * g) (a✝² * b);  y : An ν (g✝ * g) (b✝ * b)
  --> ⊢ An ν ((f✝ + g✝) * g) ((a✝² + b✝) * b)
  | add _ _ x y => exact (x.add y).congr (by ring) (by ring)
  | base c k l α n =>
    --> c : ℝ;  k l : ℤ;  α : ℝ;  n : ℕ;  a✝¹ : k.natAbs ≤ n;  a✝ : l.natAbs ≤ n
    --> ⊢ An ν (C c * cs k l α * g) (|c| * ν ^ n * b)
    induction h' with
    --> a✝¹ : An ν f✝ a✝²;  a✝ : An ν g✝ b✝;  x : An ν (C c * cs k l α * f✝) (|c| * ν ^ n * a✝²)
    --> y : An ν (C c * cs k l α * g✝) (|c| * ν ^ n * b✝)
    --> ⊢ An ν (C c * cs k l α * (f✝ + g✝)) (|c| * ν ^ n * (a✝² + b✝))
    | add _ _ x y => exact (x.add y).congr (by ring) (by ring)
    | base c' k' l' β n' =>
      --> c' : ℝ;  k' l' : ℤ;  β : ℝ;  n' : ℕ;  a✝¹ : k'.natAbs ≤ n';  a✝ : l'.natAbs ≤ n'
      --> ⊢ An ν (C c * cs k l α * (C c' * cs k' l' β)) (|c| * ν ^ n * (|c'| * ν ^ n'))
      exact (An.two (c * c') k l α k' l' β (n + n') (by omega) (by omega)).congr (by rw [map_mul]; ring) (by rw [abs_mul]; /-> ⊢ |c| * |c'| * ν ^ (n + n') = |c| * ν ^ n * (|c'| * ν ^ n') -/ ring)
lemma An.sub {f g a b} (h : An ν f a) (h' : An ν g b) : An ν (f - g) (a + b) :=
  (h.add ((An.const (-1)).mul h')).congr (by simp [sub_eq_add_neg]) (by simp)
lemma An.sq {f a} (h : An ν f a) : An ν (f ^ 2) (a ^ 2) := (h.mul h).congr (by ring) (by ring)
lemma An.sum (n) {f : ℕ → A} {a : ℕ → ℝ} (h : ∀ i, An ν (f i) (a i)) : An ν (∑ i ∈ range n, f i) (∑ i ∈ range n, a i) := by
  induction n with
  --> ⊢ An ν (∑ i ∈ range 0, f i) (∑ i ∈ range 0, a i)
  | zero => simpa using An.const (ν := ν) 0
  --> ih : An ν (∑ i ∈ range n, f i) (∑ i ∈ range n, a i)
  --> ⊢ An ν (∑ i ∈ range (n + 1), f i) (∑ i ∈ range (n + 1), a i)
  | succ n ih => simpa only [sum_range_succ] using ih.add (h n)
lemma An.ser (ν n α β c) : An ν (Ser n α β c) (∑ l ∈ range n, ∑ k ∈ range n, |wt k * wt l * c k l| * ν ^ max k l) :=
  An.sum n fun l => An.sum n fun k => An.two _ _ _ _ _ _ _ _ (by omega) (by omega)
lemma An.bd {f a} (h : An 1 f a) : Bd f a := by
  induction h with
  --> a✝¹ : An 1 f✝ a✝²;  a✝ : An 1 g✝ b✝;  x : Bd f✝ a✝²;  y : Bd g✝ b✝  ⊢ Bd (f✝ + g✝) (a✝² + b✝)
  | add _ _ x y => exact x.add y
  --> c : ℝ;  k l : ℤ;  α : ℝ;  n : ℕ;  a✝¹ : k.natAbs ≤ n;  a✝ : l.natAbs ≤ n
  --> ⊢ Bd (C c * cs k l α) (|c| * 1 ^ n)
  | base c k l α n => exact (Bd.C c).mul fun r => by simpa [cs_ap] using abs_cos_le_one _

def Vf (h : ℝ) : A := C (h / 2) * ((C 1 - C 1 * cs 1 0 0) * (C 1 - C 1 * cs 0 1 0))
lemma Vf_ap (h r) : Vf h r = h / 2 * (1 - cos (2 * π * r 0)) * (1 - cos (2 * π * r 1)) := by
  simp [Vf, cs_ap, mul_assoc]
lemma Vf_pot (r) : Vf height r = 2 * potential r := by
  rw [Vf_ap, potential, mul_assoc 2, mul_assoc 2, cos_two_mul, cos_two_mul, sin_sq, sin_sq]; /-> ⊢ height / 2 * (1 - (2 * cos (π * r 0) ^ 2 - 1)) * (1 - (2 * cos (π * r 1) ^ 2 - 1)) = 2 * (height * (1 - cos (π * r 0) ^ 2) * (1 - cos (π * r 1) ^ 2)) -/ ring
lemma Vf_an (ν h) : An ν (Vf h) (|h / 2| * (1 + ν) ^ 2) :=
  ((An.const _).mul (((An.const 1).sub (An.base 1 1 0 0 1 (by simp) (by simp))).mul
    ((An.const 1).sub (An.base 1 0 1 0 1 (by simp) (by simp))))).congr rfl (by simp [sq])

/-- The angles of the quadrature grid. -/
def th (n i : ℕ) : ℝ := π * ((4 * i + 1 : ℕ) : ℝ) / ((2 * n : ℕ) : ℝ)
def pt (a b : ℝ) : Plane := ![a / (2 * π), b / (2 * π)]
lemma pt0 (a b) : 2 * π * pt a b 0 = a := mul_div_cancel₀ _ two_pi_pos.ne'
lemma pt1 (a b) : 2 * π * pt a b 1 = b := mul_div_cancel₀ _ two_pi_pos.ne'
lemma cos_th {n} (hn : 0 < n) (i) : cos ((n : ℕ) * th n i) = 0 :=
  cos_eq_zero_iff.2 ⟨2 * i, by unfold th; push_cast; field_simp; /-> ⊢ 4 * ↑i + 1 = ↑i * 2 ^ 2 + 1 -/ ring⟩
lemma sin_th {n m : ℕ} (hn : 0 < n) (h : m ∣ n) (i) : sin (m * th n i) ≠ 0 := fun H => by
  --> ⊢ False
  obtain ⟨k, hk⟩ := sin_eq_zero_iff.1 H
  --> k : ℤ;  hk : ↑k * π = ↑m * th n i
  obtain ⟨e, he⟩ := h
  --> e : ℕ;  he : n = m * e
  have : sin (n * th n i) = 0 := sin_eq_zero_iff.2 ⟨e * k, by
    --> ⊢ ↑(↑e * k) * π = ↑n * th n i
    generalize th n i = t at *; subst he; push_cast; /-> t : ℝ;  H : sin (↑m * t) = 0;  hk : ↑k * π = ↑m * t;  hn : 0 < m * e  ⊢ ↑e * ↑k * π = ↑m * ↑e * t -/ linear_combination e * hk⟩
  simpa [this, cos_th hn] using sin_sq_add_cos_sq (n * th n i)
lemma grid_sum {n : ℕ} {k : ℤ} (h0 : k ≠ 0) (h : k.natAbs < 2 * n) : ∑ i ∈ range n, cos (k * th n i) = 0 := by
  have hn : 0 < n := by omega
  by_cases H : sin (π * k / n) = 0
  --> H : sin (π * ↑k / ↑n) = 0
  · obtain ⟨j, hj⟩ := sin_eq_zero_iff.1 H
    --> j : ℤ;  hj : ↑j * π = π * ↑k / ↑n
    have e : j * n = k := by field_simp at hj; /-> hj : ↑j * ↑n = ↑k -/ exact_mod_cast hj
    have : k = n ∨ k = -n := by
      have : j < 2 := by by_contra!; have : 2 * (n : ℤ) ≤ k := by nlinarith
                         --> ⊢ False
                         omega
      have : -2 < j := by by_contra!; have : k ≤ -2 * (n : ℤ) := by nlinarith
                          --> ⊢ False
                          omega
      interval_cases j <;> omega
    rcases this with rfl | rfl <;> simp [cos_th hn]
  --> H : ¬sin (π * ↑k / ↑n) = 0
  · refine mul_left_cancel₀ (mul_ne_zero two_ne_zero H) ?_
    --> ⊢ 2 * sin (π * ↑k / ↑n) * ∑ i ∈ range n, cos (↑k * th n i) = 2 * sin (π * ↑k / ↑n) * 0
    have : ∀ i, 2 * sin (π * k / n) * cos (k * th n i) = sin (k * th n (i + 1) - π * k / n) - sin (k * th n i - π * k / n) := fun i => by
      --> i : ℕ
      --> ⊢ 2 * sin (π * ↑k / ↑n) * cos (↑k * th n i) = sin (↑k * th n (i + 1) - π * ↑k / ↑n) - sin (↑k * th n i - π * ↑k / ↑n)
      rw [show k * th n (i + 1) - π * k / n = k * th n i + π * k / n by unfold th; push_cast; field_simp; ring, sin_add, sin_sub]; /-> ⊢ … = sin (↑k * th n i) * cos (π * ↑k / ↑n) + cos (↑k * th n i) * sin (π * ↑k / ↑n) - (sin (↑k * th n i) * cos (π * ↑k / ↑n) - cos (↑k * th n i) * sin (π * ↑k / ↑n)) -/ ring
    simp only [mul_sum, this]
    --> ⊢ ∑ x ∈ range n, (sin (↑k * th n (x + 1) - π * ↑k / ↑n) - sin (↑k * th n x - π * ↑k / ↑n)) = 2 * sin (π * ↑k / ↑n) * 0
    rw [sum_range_sub (fun i => sin (k * th n i - π * k / n)), mul_zero, sub_eq_zero, ← sin_add_int_mul_two_pi (k * th n 0 - _) k]
    --> ⊢ sin (↑k * th n n - π * ↑k / ↑n) = sin (↑k * th n 0 - π * ↑k / ↑n + ↑k * (2 * π))
    congr 1; unfold th; push_cast; field_simp; /-> ⊢ 4 * ↑n + 1 - 2 = 1 - 2 + ↑n * 2 ^ 2 -/ ring

def avg (n m : ℕ) (F : ℕ → ℕ → ℝ) : ℝ := (∑ i ∈ range n, ∑ j ∈ range m, F i j) / ((n * m : ℕ) : ℝ)
lemma avg_le {n m F c} (hn : 0 < n) (hm : 0 < m) (h : ∀ i < n, ∀ j < m, |F i j| ≤ c) : |avg n m F| ≤ c := by
  rw [avg, abs_div, Nat.abs_cast, div_le_iff₀ (by positivity)]
  --> ⊢ |∑ i ∈ range n, ∑ j ∈ range m, F i j| ≤ c * ↑(n * m)
  refine ((abs_sum_le_sum_abs _ _).trans (sum_le_sum fun i hi => (abs_sum_le_sum_abs _ _).trans
    (sum_le_sum fun j hj => h i (mem_range.1 hi) j (mem_range.1 hj)))).trans (le_of_eq ?_)
  --> ⊢ ∑ i ∈ range n, ∑ i ∈ range m, c = c * ↑(n * m)
  simp; /-> ⊢ ↑n * (↑m * c) = c * (↑n * ↑m) -/ ring
def Ev (f : A) : Prop := ∀ a b, f (pt (-a) b) = f (pt a b) ∧ f (pt a (-b)) = f (pt a b)

/-- The aliasing error of the quadrature. -/
lemma quad {f c} {n m : ℕ} (hν : 1 ≤ ν) (hn : 0 < n) (hm : 0 < m) (h : An ν f c) (ev : Ev f) :
    |I f - avg n m fun i j => f (pt (th n i) (th m j))| ≤ c / ν ^ (2 * min n m) := by
  suffices |I f - avg n m fun i j => (f (pt (th n i) (th m j)) + f (pt (-th n i) (th m j)) +
      f (pt (th n i) (-th m j)) + f (pt (-th n i) (-th m j))) / 4| ≤ c / ν ^ (2 * min n m) by
    --> this : |I f - avg n m fun i j => (↑f (pt (th n i) (th m j)) + ↑f (pt (-th n i) (th m j)) + ↑f (pt (th n i) (-th m j)) + ↑f (pt (-th n i) (-th m j))) / 4| ≤ c / ν ^ (2 * min n m)
    simpa only [(ev _ _).1, (ev _ _).2, show ∀ x : ℝ, (x + x + x + x) / 4 = x from fun x => by ring] using this
  clear ev
  induction h with
  | add _ _ x y =>
    --> a✝¹ : An ν f✝ a✝²;  a✝ : An ν g✝ b✝
    --> x : |I f✝ - avg n m fun i j => (↑f✝ (pt (th n i) (th m j)) + ↑f✝ (pt (-th n i) (th m j)) + ↑f✝ (pt (th n i) (-th m j)) + ↑f✝ (pt (-th n i) (-th m j))) / 4| ≤ a✝² / ν ^ (2 * min n m)
    --> y : |I g✝ - avg n m fun i j => (↑g✝ (pt (th n i) (th m j)) + ↑g✝ (pt (-th n i) (th m j)) + ↑g✝ (pt (th n i) (-th m j)) + ↑g✝ (pt (-th n i) (-th m j))) / 4| ≤ b✝ / ν ^ (2 * min n m)
    --> ⊢ |I (f✝ + g✝) - avg n m fun i j => (↑(f✝ + g✝) (pt (th n i) (th m j)) + ↑(f✝ + g✝) (pt (-th n i) (th m j)) + ↑(f✝ + g✝) (pt (th n i) (-th m j)) + ↑(f✝ + g✝) (pt (-th n i) (-th m j))) / 4| ≤ (a✝² + b✝) / ν ^ (2 * min n m)
    rw [add_div]; refine le_trans (le_of_eq (congrArg _ ?_)) ((abs_add_le _ _).trans (add_le_add x y))
    --> ⊢ (I (f✝ + g✝) - …) = (I f✝ - avg n m fun i j => (↑f✝ (pt (th n i) (th m j)) + ↑f✝ (pt (-th n i) (th m j)) + ↑f✝ (pt (th n i) (-th m j)) + ↑f✝ (pt (-th n i) (-th m j))) / 4) + (I g✝ - avg n m fun i j => (↑g✝ (pt (th n i) (th m j)) + ↑g✝ (pt (-th n i) (th m j)) + ↑g✝ (pt (th n i) (-th m j)) + ↑g✝ (pt (-th n i) (-th m j))) / 4)
    simp only [avg, add_ap, I_add, ← sum_div, sum_add_distrib]; ring
  | base c k l α e hk hl =>
    --> k l : ℤ;  α : ℝ;  e : ℕ;  hk : k.natAbs ≤ e;  hl : l.natAbs ≤ e
    --> ⊢ |I (C c * cs k l α) - avg n m fun i j => (↑(C c * cs k l α) (pt (th n i) (th m j)) + ↑(C c * cs k l α) (pt (-th n i) (th m j)) + ↑(C c * cs k l α) (pt (th n i) (-th m j)) + ↑(C c * cs k l α) (pt (-th n i) (-th m j))) / 4| ≤ |c| * ν ^ e / ν ^ (2 * min n m)
    have s : ∀ a b, ((C c * cs k l α) (pt a b) + (C c * cs k l α) (pt (-a) b) + (C c * cs k l α) (pt a (-b)) +
        (C c * cs k l α) (pt (-a) (-b))) / 4 = c * cos α * (cos (k * a) * cos (l * b)) := fun a b => by
      --> a b : ℝ
      --> ⊢ (↑(C c * cs k l α) (pt a b) + ↑(C c * cs k l α) (pt (-a) b) + ↑(C c * cs k l α) (pt a (-b)) + ↑(C c * cs k l α) (pt (-a) (-b))) / 4 = c * cos α * (cos (↑k * a) * cos (↑l * b))
      simp only [mul_ap, C_ap, cs_ap, pt0, pt1, cos_add, sin_add, mul_neg, cos_neg, sin_neg]; ring
    have nn : 0 ≤ |c| * ν ^ e / ν ^ (2 * min n m) := by positivity
    simp only [s, I_Cmul, I_cs]
    --> ⊢ |(c * if k = 0 ∧ l = 0 then cos α else 0) - avg n m fun i j => c * cos α * (cos (↑k * th n i) * cos (↑l * th m j))| ≤ |c| * ν ^ e / ν ^ (2 * min n m)
    split_ifs with z
    --> z : k = 0 ∧ l = 0  ⊢ |c * cos α - …| ≤ |c| * ν ^ e / ν ^ (2 * min n m)
    · refine le_trans (le_of_eq (abs_eq_zero.2 ?_)) nn
      --> ⊢ (c * cos α - avg n m fun i j => c * cos α * (cos (↑k * th n i) * cos (↑l * th m j))) = 0
      simp [z.1, z.2, avg]; field_simp; /-> ⊢ c * cos α * (1 - 1) = 0 -/ ring
    --> z : ¬(k = 0 ∧ l = 0)  ⊢ |c * 0 - …| ≤ |c| * ν ^ e / ν ^ (2 * min n m)
    rw [mul_zero, zero_sub, abs_neg]
    --> ⊢ |avg n m fun i j => c * cos α * (cos (↑k * th n i) * cos (↑l * th m j))| ≤ |c| * ν ^ e / ν ^ (2 * min n m)
    by_cases H : e < 2 * min n m
    --> H : e < 2 * min n m
    · refine le_trans (le_of_eq (abs_eq_zero.2 ?_)) nn
      --> ⊢ (avg n m fun i j => c * cos α * (cos (↑k * th n i) * cos (↑l * th m j))) = 0
      simp only [avg, ← mul_sum, ← sum_mul]
      --> ⊢ c * cos α * ((∑ i ∈ range n, cos (↑k * th n i)) * ∑ i ∈ range m, cos (↑l * th m i)) / ↑(n * m) = 0
      rcases not_and_or.1 z with z | z
      --> z : ¬k = 0
      · rw [grid_sum (n := n) z (by omega)]; /-> ⊢ c * cos α * (0 * ∑ i ∈ range m, cos (↑l * th m i)) / ↑(n * m) = 0 -/ simp
      --> z : ¬l = 0
      · rw [grid_sum (n := m) z (by omega)]; /-> ⊢ c * cos α * ((∑ i ∈ range n, cos (↑k * th n i)) * 0) / ↑(n * m) = 0 -/ simp
    --> H : ¬e < 2 * min n m
    · refine avg_le hn hm fun i _ j _ => le_trans (b := |c| * 1 * (1 * 1)) ?_ ?_
      --> i : ℕ;  x✝¹ : i < n;  j : ℕ;  x✝ : j < m
      --> ⊢ |c * cos α * (cos (↑k * th n i) * cos (↑l * th m j))| ≤ |c| * 1 * (1 * 1)
      · simp only [abs_mul]; /-> ⊢ |c| * |cos α| * (|cos (↑k * th n i)| * |cos (↑l * th m j)|) ≤ |c| * 1 * (1 * 1) -/ gcongr <;> exact abs_cos_le_one _
      --> i : ℕ;  x✝¹ : i < n;  j : ℕ;  x✝ : j < m  ⊢ |c| * 1 * (1 * 1) ≤ |c| * ν ^ e / ν ^ (2 * min n m)
      · rw [le_div_iff₀ (by positivity)]; simp only [mul_one]
        --> ⊢ |c| * ν ^ (2 * min n m) ≤ |c| * ν ^ e
        exact mul_le_mul_of_nonneg_left (pow_le_pow_right₀ hν (by omega)) (abs_nonneg _)

lemma quad_norm {f c η ε} {n m : ℕ} (hν : 1 ≤ ν) (hn : 0 < n) (hm : 0 < m) (h : An ν f c) (ev : Ev (f ^ 2))
    (H : ∀ i < n, ∀ j < m, |f (pt (th n i) (th m j))| ≤ η) (h0 : 0 ≤ ε)
    (hε : η ^ 2 + c ^ 2 / ν ^ (2 * min n m) ≤ ε ^ 2) : ‖f‖ ≤ ε := by
  refine le_of_sq_le_sq ?_ h0
  --> ⊢ ‖f‖ ^ 2 ≤ ε ^ 2
  have a := (abs_le.1 (quad hν hn hm h.sq ev)).2
  --> a : (I (f ^ 2) - avg n m fun i j => ↑(f ^ 2) (pt (th n i) (th m j))) ≤ c ^ 2 / ν ^ (2 * min n m)
  have b := (abs_le.1 (avg_le hn hm (F := fun i j => (f ^ 2) (pt (th n i) (th m j))) (c := η ^ 2) fun i hi j hj => by
    --> i : ℕ;  hi : i < n;  j : ℕ;  hj : j < m  ⊢ |↑(f ^ 2) (pt (th n i) (th m j))| ≤ η ^ 2
    rw [pow_ap, abs_pow]; exact pow_le_pow_left₀ (abs_nonneg _) (H i hi j hj) 2)).2
  --> b : (avg n m fun i j => ↑(f ^ 2) (pt (th n i) (th m j))) ≤ η ^ 2
  rw [nsq]; /-> ⊢ I (f ^ 2) ≤ ε ^ 2 -/ linarith

/-- A sum in which a failed test costs a huge penalty is small only if every test passes. -/
lemma penalty {n m : ℕ} {c η : ℝ} {R v F : ℕ → ℕ → ℝ} (hc : 0 < c)
    (hF : ∀ i j, F i j = if R i j ≤ η ∧ -c ≤ v i j then v i j else 3 * c * ((n * m : ℕ) : ℝ))
    (h : ∑ i ∈ range n, ∑ j ∈ range m, F i j ≤ c * ((n * m : ℕ) : ℝ)) :
    ∀ i < n, ∀ j < m, R i j ≤ η ∧ F i j = v i j := by
  have p : 0 ≤ c * ((n * m : ℕ) : ℝ) := by positivity
  have nn : ∀ i j, 0 ≤ F i j + c := fun i j => by rw [hF]; split_ifs with h; /-> i j : ℕ;  h : R i j ≤ η ∧ -c ≤ v i j  ⊢ 0 ≤ v i j + c -/ exacts [by linarith [h.2], by linarith]
  intro i hi j hj
  --> i : ℕ;  hi : i < n;  j : ℕ;  hj : j < m
  have := (single_le_sum (fun j _ => nn i j) (mem_range.2 hj)).trans
    (single_le_sum (f := fun i => ∑ j ∈ range m, (F i j + c)) (fun i _ => sum_nonneg fun j _ => nn i j) (mem_range.2 hi))
  --> this : F i j + c ≤ ∑ x ∈ range n, ∑ j ∈ range m, (F x j + c)
  simp only [sum_add_distrib, sum_const, card_range, nsmul_eq_mul] at this
  --> this : F i j + c ≤ ∑ x ∈ range n, ∑ x_1 ∈ range m, F x x_1 + ↑n * (↑m * c)
  rw [hF i j] at this ⊢
  --> this : (if R i j ≤ η ∧ -c ≤ v i j then v i j else 3 * c * ↑(n * m)) + c ≤ …
  --> ⊢ R i j ≤ η ∧ (if R i j ≤ η ∧ -c ≤ v i j then v i j else 3 * c * ↑(n * m)) = v i j
  split_ifs at this ⊢ with k
  --> k : R i j ≤ η ∧ -c ≤ v i j
  --> this : v i j + c ≤ ∑ x ∈ range n, ∑ x_1 ∈ range m, F x x_1 + ↑n * (↑m * c)
  --> ⊢ R i j ≤ η ∧ v i j = v i j
  · exact ⟨k.1, rfl⟩
  --> k : ¬(R i j ≤ η ∧ -c ≤ v i j)
  --> this : 3 * c * ↑(n * m) + c ≤ ∑ x ∈ range n, ∑ x_1 ∈ range m, F x x_1 + ↑n * (↑m * c)
  --> ⊢ R i j ≤ η ∧ 3 * c * ↑(n * m) = v i j
  · push_cast at *; exfalso; /-> hF : ∀ (i j : ℕ), F i j = if R i j ≤ η ∧ -c ≤ v i j then v i j else 3 * c * (↑n * ↑m);  h : ∑ i ∈ range n, ∑ j ∈ range m, F i j ≤ c * (↑n * ↑m);  p : 0 ≤ c * (↑n * ↑m);  this : 3 * c * (↑n * ↑m) + c ≤ ∑ x ∈ range n, ∑ x_1 ∈ range m, F x x_1 + ↑n * (↑m * c)  ⊢ False -/ linarith

def cser (m : ℕ) (a : ℕ → ℝ) (θ : ℝ) : ℝ := ∑ j ∈ range m, wt j * a j * cos (j * θ)
lemma cser_eq {m} (hm : 0 < m) (a θ) : cser m a θ = ∑ j ∈ range m, 2 * a j * cos (j * θ) - a 0 := by
  obtain ⟨m, rfl⟩ := Nat.exists_eq_succ_of_ne_zero hm.ne'
  --> hm : 0 < m.succ  ⊢ cser m.succ a θ = ∑ j ∈ range m.succ, 2 * a j * cos (↑j * θ) - a 0
  simp [cser, sum_range_succ', wt]; /-> ⊢ ∑ x ∈ range m, 2 * a (x + 1) * cos ((↑x + 1) * θ) + a 0 = ∑ x ∈ range m, 2 * a (x + 1) * cos ((↑x + 1) * θ) + 2 * a 0 - a 0 -/ ring
def ext0 (n : ℕ) (a : ℕ → ℝ) (k : ℕ) : ℝ := if k < n then a k else 0
lemma sum_ext {n m} (h : n ≤ m) (a : ℕ → ℝ) : ∑ k ∈ range m, (if k < n then a k else 0) = ∑ k ∈ range n, a k := by
  rw [← sum_filter]; congr 1; ext k; simp; omega

/-- Reduces a cosine series modulo `cos (m θ) - cos β`. -/
lemma reduce {m r n : ℕ} (hm : 0 < m) (hr : 0 < r) (hn : n ≤ r * m) (a) {θ β} (hc : cos (m * θ) = cos β) (hs : sin β ≠ 0) :
    cser n a θ = cser m (fun j => ∑ q ∈ range r,
      sin (((q + 1 : ℕ) : ℝ) * β) / sin β * (ext0 n a (q * m + j) - ext0 n a ((q + 2) * m - j))) θ := by
  have e : cser n a θ = cser (r * m) (ext0 n a) θ := by
    rw [cser, ← sum_ext hn]; /-> ⊢ (∑ k ∈ range (r * m), if k < n then wt k * a k * cos (↑k * θ) else 0) = cser (r * m) (ext0 n a) θ -/ simp [cser, ext0]
  have z : ∀ k, r * m ≤ k → ext0 n a k = 0 := fun k h => if_neg (by omega)
  rw [e]; clear e; generalize ext0 n a = a at *
  --> z : ∀ (k : ℕ), r * m ≤ k → a k = 0
  --> ⊢ cser (r * m) a θ = cser m (fun j => ∑ q ∈ range r, sin (↑(q + 1) * β) / sin β * (a (q * m + j) - a ((q + 2) * m - j))) θ
  obtain ⟨V, hV⟩ : ∃ V : ℕ → ℝ, ∀ q : ℕ, sin (q * β) / sin β = V q := ⟨_, fun _ => rfl⟩
  have V0 : V 0 = 0 := by simp [← hV]
  have V1 : V 1 = 1 := by simp [← hV, hs]
  have V2 : ∀ q, V (q + 1 + 1) = 2 * cos (m * θ) * V (q + 1) - V q := fun q => by
    --> q : ℕ  ⊢ V (q + 1 + 1) = 2 * cos (↑m * θ) * V (q + 1) - V q
    simp only [← hV, hc]
    --> ⊢ sin (↑(q + 1 + 1) * β) / sin β = 2 * cos β * (sin (↑(q + 1) * β) / sin β) - sin (↑q * β) / sin β
    rw [show ((q + 1 + 1 : ℕ) : ℝ) * β = (q + 1 : ℕ) * β + β by push_cast; /-> ⊢ (↑q + 1 + 1) * β = (↑q + 1) * β + β -/ ring,
      show (q : ℝ) * β = (q + 1 : ℕ) * β - β by push_cast; ring, sin_add, sin_sub]; /-> ⊢ (sin (↑(q + 1) * β) * cos β + cos (↑(q + 1) * β) * sin β) / sin β = … - (sin (↑(q + 1) * β) * cos β - cos (↑(q + 1) * β) * sin β) / sin β -/ ring
  simp only [hV]
  --> ⊢ cser (r * m) a θ = cser m (fun j => ∑ x ∈ range r, V (x + 1) * (a (x * m + j) - a ((x + 2) * m - j))) θ
  have tr : ∀ (q : ℕ) (x : ℝ), cos (q * (m * θ) + x) = V (q + 1) * cos x - V q * cos (m * θ - x) := fun q => by
    --> q : ℕ  ⊢ ∀ (x : ℝ), cos (↑q * (↑m * θ) + x) = V (q + 1) * cos x - V q * cos (↑m * θ - x)
    induction q with
    --> ⊢ ∀ (x : ℝ), cos (↑0 * (↑m * θ) + x) = V (0 + 1) * cos x - V 0 * cos (↑m * θ - x)
    | zero => simp [V0, V1]
    | succ q ih =>
      --> ih : ∀ (x : ℝ), cos (↑q * (↑m * θ) + x) = V (q + 1) * cos x - V q * cos (↑m * θ - x)
      --> ⊢ ∀ (x : ℝ), cos (↑(q + 1) * (↑m * θ) + x) = V (q + 1 + 1) * cos x - V (q + 1) * cos (↑m * θ - x)
      intro x
      --> x : ℝ
      rw [show ((q + 1 : ℕ) : ℝ) * (m * θ) + x = q * (m * θ) + (m * θ + x) by push_cast; ring, ih, V2,
        sub_add_cancel_left, cos_neg, cos_add, cos_sub]; /-> ⊢ V (q + 1) * (cos (↑m * θ) * cos x - sin (↑m * θ) * sin x) - V q * cos x = (2 * cos (↑m * θ) * V (q + 1) - V q) * cos x - V (q + 1) * (cos (↑m * θ) * cos x + sin (↑m * θ) * sin x) -/ ring
  let S := fun q => cser m (fun j => a (q * m + j)) θ
  let R := fun q => cser m (fun j => a ((q + 1) * m - j)) θ
  have key : ∀ r, ∑ k ∈ range (r * m), 2 * a k * cos (k * θ) - a 0 =
      ∑ q ∈ range r, V (q + 1) * (S q - R (q + 1)) + V r * R r + (2 * cos (m * θ) * V r - V (r + 1)) * a (r * m) := fun r => by
    --> hr : 0 < r✝;  hn : n ≤ r✝ * m;  z : ∀ (k : ℕ), r✝ * m ≤ k → a k = 0
    --> ⊢ ∑ k ∈ range (r * m), 2 * a k * cos (↑k * θ) - a 0 = ∑ q ∈ range r, V (q + 1) * (S q - R (q + 1)) + V r * R r + (2 * cos (↑m * θ) * V r - V (r + 1)) * a (r * m)
    induction r with
    --> hr : 0 < r;  hn : n ≤ r * m;  z : ∀ (k : ℕ), r * m ≤ k → a k = 0
    --> ⊢ ∑ k ∈ range (0 * m), 2 * a k * cos (↑k * θ) - a 0 = ∑ q ∈ range 0, V (q + 1) * (S q - R (q + 1)) + V 0 * R 0 + (2 * cos (↑m * θ) * V 0 - V (0 + 1)) * a (0 * m)
    | zero => simp [V0, V1]
    | succ r ih =>
      --> ih : ∑ k ∈ range (r * m), 2 * a k * cos (↑k * θ) - a 0 = ∑ q ∈ range r, V (q + 1) * (S q - R (q + 1)) + V r * R r + (2 * cos (↑m * θ) * V r - V (r + 1)) * a (r * m)
      --> ⊢ ∑ k ∈ range ((r + 1) * m), 2 * a k * cos (↑k * θ) - a 0 = ∑ q ∈ range (r + 1), V (q + 1) * (S q - R (q + 1)) + V (r + 1) * R (r + 1) + (2 * cos (↑m * θ) * V (r + 1) - V (r + 1 + 1)) * a ((r + 1) * m)
      have h1 : ∑ j ∈ range m, 2 * a (r * m + j) * cos ((r * m + j : ℕ) * θ) =
          V (r + 1) * ∑ j ∈ range m, 2 * a (r * m + j) * cos (j * θ) - V r * ∑ j ∈ range m, 2 * a (r * m + j) * cos (m * θ - j * θ) := by
        simp only [mul_sum, ← sum_sub_distrib]; refine sum_congr rfl fun j _ => ?_
        --> j : ℕ;  x✝ : j ∈ range m
        --> ⊢ … = V (r + 1) * (2 * a (r * m + j) * cos (↑j * θ)) - V r * (2 * a (r * m + j) * cos (↑m * θ - ↑j * θ))
        rw [show ((r * m + j : ℕ) : ℝ) * θ = r * (m * θ) + j * θ by push_cast; ring, tr]; /-> ⊢ 2 * a (r * m + j) * (V (r + 1) * cos (↑j * θ) - V r * cos (↑m * θ - ↑j * θ)) = … -/ ring
      have h2 : ∑ j ∈ range (m + 1), 2 * a (r * m + j) * cos (m * θ - j * θ) = ∑ j ∈ range (m + 1), 2 * a (r * m + m - j) * cos (j * θ) := by
        rw [← sum_range_reflect]; refine sum_congr rfl fun j hj => ?_
        --> j : ℕ;  hj : j ∈ range (m + 1)
        --> ⊢ 2 * a (r * m + (m + 1 - 1 - j)) * cos (↑m * θ - ↑(m + 1 - 1 - j) * θ) = 2 * a (r * m + m - j) * cos (↑j * θ)
        have : j ≤ m := by simp at hj; /-> hj : j ≤ m -/ omega
        rw [Nat.add_sub_cancel, Nat.add_sub_assoc this, Nat.cast_sub this]; congr 2; /-> ⊢ ↑m * θ - (↑m - ↑j) * θ = ↑j * θ -/ ring
      have h3 : S r = _ := cser_eq hm _ _
      --> h3 : S r = ∑ j ∈ range m, 2 * a (r * m + j) * cos (↑j * θ) - a (r * m + 0)
      have h4 : R r = _ := cser_eq hm _ _
      --> h4 : R r = ∑ j ∈ range m, 2 * a ((r + 1) * m - j) * cos (↑j * θ) - a ((r + 1) * m - 0)
      simp only [sum_range_succ, Nat.add_sub_cancel, sub_self, cos_zero, Nat.succ_mul, add_zero, Nat.sub_zero] at h2 h3 h4
      --> h2 : ∑ j ∈ range m, … + 2 * a (r * m + m) * 1 = ∑ j ∈ range m, … + 2 * a (r * m) * cos (↑m * θ)
      --> h3 : S r = ∑ j ∈ range m, 2 * a (r * m + j) * cos (↑j * θ) - a (r * m)
      --> h4 : R r = ∑ x ∈ range m, 2 * a (r * m + m - x) * cos (↑x * θ) - a (r * m + m)
      rw [Nat.succ_mul, sum_range_add, sum_range_succ, h1, V2]
      --> ⊢ ∑ x ∈ range (r * m), 2 * a x * cos (↑x * θ) + (V (r + 1) * ∑ j ∈ range m, 2 * a (r * m + j) * cos (↑j * θ) - V r * ∑ j ∈ range m, 2 * a (r * m + j) * cos (↑m * θ - ↑j * θ)) - a 0 = ∑ x ∈ range r, V (x + 1) * (S x - R (x + 1)) + V (r + 1) * (S r - R (r + 1)) + V (r + 1) * R (r + 1) + (2 * cos (↑m * θ) * V (r + 1) - (2 * cos (↑m * θ) * V (r + 1) - V r)) * a (r * m + m)
      linear_combination ih - V r * h2 - V (r + 1) * h3 + V r * h4
  have R0 : R r = 0 := sum_eq_zero fun j hj => by
    --> j : ℕ;  hj : j ∈ range m  ⊢ wt j * (fun j => a ((r + 1) * m - j)) j * cos (↑j * θ) = 0
    simp only; rw [z _ (by simp [Nat.succ_mul] at hj ⊢; omega)]; /-> ⊢ wt j * 0 * cos (↑j * θ) = 0 -/ ring
  rw [cser_eq (Nat.mul_pos hr hm), key, R0, z _ le_rfl]
  --> ⊢ ∑ q ∈ range r, V (q + 1) * (S q - R (q + 1)) + V r * 0 + (2 * cos (↑m * θ) * V r - V (r + 1)) * 0 = …
  simp only [mul_zero, add_zero, S, R, cser, ← sum_sub_distrib, mul_sum, sum_mul]
  --> ⊢ ∑ x ∈ range r, ∑ i ∈ range m, V (x + 1) * (wt i * a (x * m + i) * cos (↑i * θ) - wt i * a ((x + 1 + 1) * m - i) * cos (↑i * θ)) = ∑ x ∈ range m, ∑ i ∈ range r, wt x * (V (i + 1) * (a (i * m + x) - a ((i + 2) * m - x))) * cos (↑x * θ)
  rw [sum_comm]; /-> ⊢ ∑ y ∈ range m, ∑ x ∈ range r, V (x + 1) * (wt y * a (x * m + y) * cos (↑y * θ) - wt y * a ((x + 1 + 1) * m - y) * cos (↑y * θ)) = … -/ exact sum_congr rfl fun j _ => sum_congr rfl fun q _ => by ring

/-- The short series `a` equals `F` at the grid points `o, o + e, o + 2 e, …`. -/
def Rep (n m e o : ℕ) (a : ℕ → ℝ) (F : ℝ → ℝ) : Prop := ∀ z, F (th n (o + e * z)) = cser m a (th n (o + e * z))
lemma Rep.start (n m a) : Rep n m 1 0 a (cser m a) := fun _ => rfl
lemma Rep.stop {n e o a F} (h : Rep n 1 e o a F) : a 0 = F (th n o) := by simpa [cser, wt] using (h 0).symm
lemma Rep.radix {n M e o a F} (h : Rep n M e o a F) (r m t : ℕ) {b : ℕ → ℝ} {e' o' : ℕ}
    (hb : ∀ j, b j = ∑ q ∈ range r, (if q = 0 then 1 else sin (((q + 1 : ℕ) : ℝ) * (m * th n o')) / sin (m * th n o')) *
      (ext0 M a (q * m + j) - ext0 M a ((q + 2) * m - j)))
    (ho : o' = o + e * t) (H : 0 < m ∧ 0 < r ∧ 0 < e ∧ M ≤ r * m ∧ e' = e * r ∧ n = m * e') : Rep n m e' o' b F := fun z => by
  --> ⊢ F (th n (o' + e' * z)) = cser m b (th n (o' + e' * z))
  obtain ⟨hm, hr, he, hM, rfl, hn⟩ := H
  --> hm : 0 < m;  hr : 0 < r;  he : 0 < e;  hM : M ≤ r * m;  hn : n = m * (e * r)
  --> ⊢ F (th n (o' + e * r * z)) = cser m b (th n (o' + e * r * z))
  have s := sin_th (n := n) (m := m) (by subst hn; positivity) ⟨_, hn⟩ o'
  --> s : sin (↑m * th n o') ≠ 0
  have := h (t + r * z)
  --> this : F (th n (o + e * (t + r * z))) = cser M a (th n (o + e * (t + r * z)))
  rw [show o + e * (t + r * z) = o' + e * r * z by rw [ho]; ring] at this
  --> this : F (th n (o' + e * r * z)) = cser M a (th n (o' + e * r * z))
  rw [this, reduce hm hr hM a ?_ s]
  --> ⊢ cser m (fun j => ∑ q ∈ range r, sin (↑(q + 1) * (↑m * th n o')) / sin (↑m * th n o') * (ext0 M a (q * m + j) - ext0 M a ((q + 2) * m - j))) (th n (o' + e * r * z)) = cser m b (th n (o' + e * r * z))
  · congr 1; ext j; rw [hb]; refine sum_congr rfl fun q _ => ?_
    --> j q : ℕ;  x✝ : q ∈ range r
    --> ⊢ … = (if q = 0 then 1 else sin (↑(q + 1) * (↑m * th n o')) / sin (↑m * th n o')) * (ext0 M a (q * m + j) - ext0 M a ((q + 2) * m - j))
    split_ifs with q0
    --> q0 : q = 0
    --> ⊢ sin (↑(q + 1) * (↑m * th n o')) / sin (↑m * th n o') * (ext0 M a (q * m + j) - ext0 M a ((q + 2) * m - j)) = 1 * (ext0 M a (q * m + j) - ext0 M a ((q + 2) * m - j))
    · simp [q0, s]
    --> q0 : ¬q = 0
    --> ⊢ sin (↑(q + 1) * (↑m * th n o')) / sin (↑m * th n o') * (ext0 M a (q * m + j) - ext0 M a ((q + 2) * m - j)) = sin (↑(q + 1) * (↑m * th n o')) / sin (↑m * th n o') * (ext0 M a (q * m + j) - ext0 M a ((q + 2) * m - j))
    · rfl
  --> ⊢ cos (↑m * th n (o' + e * r * z)) = cos (↑m * th n o')
  · rw [← cos_add_nat_mul_two_pi (m * th n o') z]; congr 1; subst hn; unfold th; push_cast; field_simp; /-> h : Rep (m * (e * r)) M e o a F;  hb : ∀ (j : ℕ), b j = ∑ q ∈ range r, (if q = 0 then 1 else sin (↑(q + 1) * (↑m * th (m * (e * r)) o')) / sin (↑m * th (m * (e * r)) o')) * …;  s : sin (↑m * th (m * (e * r)) o') ≠ 0;  this : F (th (m * (e * r)) (o' + e * r * z)) = cser M a (th (m * (e * r)) (o' + e * r * z))  ⊢ 4 * (↑o' + ↑e * ↑r * ↑z) + 1 = 4 * ↑o' + 1 + ↑e * ↑r * ↑z * 2 ^ 2 -/ ring
lemma Rep.two {n M e o a F} (h : Rep n M e o a F) (m t : ℕ) {b : ℕ → ℝ} {e' o' : ℕ}
    (hb : ∀ j, b j = if t = 0 then (a j - if j = 0 then 0 else a (M - j)) + 2 * cos (π * ((m * (4 * o + 1) : ℕ) : ℝ) / ((2 * n : ℕ) : ℝ)) * a (m + j)
      else (a j - if j = 0 then 0 else a (M - j)) - 2 * cos (π * ((m * (4 * o + 1) : ℕ) : ℝ) / ((2 * n : ℕ) : ℝ)) * a (m + j))
    (ht : t < 2) (ho : o' = o + e * t) (H : 0 < m ∧ 0 < e ∧ M = 2 * m ∧ e' = e * 2 ∧ n = m * e') : Rep n m e' o' b F := fun z => by
  --> ⊢ F (th n (o' + e' * z)) = cser m b (th n (o' + e' * z))
  obtain ⟨hm, he, rfl, rfl, hn⟩ := H
  --> hm : 0 < m;  he : 0 < e;  h : Rep n (2 * m) e o a F
  --> hb : ∀ (j : ℕ), b j = if t = 0 then (a j - if j = 0 then 0 else a (2 * m - j)) + … else (a j - if j = 0 then 0 else a (2 * m - j)) - …
  --> hn : n = m * (e * 2)  ⊢ F (th n (o' + e * 2 * z)) = cser m b (th n (o' + e * 2 * z))
  rw [h.radix 2 m t (fun _ => rfl) ho ⟨hm, two_pos, he, le_rfl, rfl, hn⟩ z]
  --> ⊢ cser m (fun x => ∑ q ∈ range 2, (if q = 0 then 1 else sin (↑(q + 1) * (↑m * th n o')) / sin (↑m * th n o')) * (ext0 (2 * m) a (q * m + x) - ext0 (2 * m) a ((q + 2) * m - x))) (th n (o' + e * 2 * z)) = cser m b (th n (o' + e * 2 * z))
  refine sum_congr rfl fun j hj => ?_
  --> j : ℕ;  hj : j ∈ range m
  --> ⊢ wt j * … j * cos (↑j * th n (o' + e * 2 * z)) = wt j * b j * cos (↑j * th n (o' + e * 2 * z))
  rw [mem_range] at hj
  --> hj : j < m
  have s := sin_th (n := n) (m := m) (by subst hn; positivity) ⟨_, hn⟩ o'
  --> s : sin (↑m * th n o') ≠ 0
  have u : sin (((1 + 1 : ℕ) : ℝ) * (m * th n o')) / sin (m * th n o') = 2 * cos (m * th n o') := by
    rw [div_eq_iff s]; push_cast; rw [sin_two_mul]; /-> ⊢ 2 * sin (↑m * th n o') * cos (↑m * th n o') = 2 * cos (↑m * th n o') * sin (↑m * th n o') -/ ring
  have v : m * th n o' = π * ((m * (4 * o + 1) : ℕ) : ℝ) / ((2 * n : ℕ) : ℝ) + t * π := by
    subst hn ho; unfold th; push_cast; field_simp; ring
  congr 2
  --> ⊢ (fun x => ∑ q ∈ range 2, (if q = 0 then 1 else sin (↑(q + 1) * (↑m * th n o')) / sin (↑m * th n o')) * (ext0 (2 * m) a (q * m + x) - ext0 (2 * m) a ((q + 2) * m - x))) j = b j
  simp only [sum_range_succ, sum_range_zero, u, hb, ext0, zero_mul, zero_add, one_mul]
  rw [v, if_pos (show j < 2 * m by omega), if_pos (show m + j < 2 * m by omega), if_neg (show ¬(1 + 2) * m - j < 2 * m by omega)]
  simp only [show 2 * m - j < 2 * m ↔ ¬j = 0 by omega]
  interval_cases t <;> simp [sub_eq_add_neg]

def part (H : ℕ → ℝ) (m e o : ℕ) : ℝ := ∑ z ∈ range m, H (o + e * z)
lemma part_all (H n) : part H n 1 0 = ∑ i ∈ range n, H i := by simp [part]
lemma part_one (H e o) : part H 1 e o = H o := by simp [part]
lemma part_split {H c : ℕ → ℝ} {r M e o} (m e' : ℕ) (hM : M = m * r ∧ e' = e * r)
    (h : ∀ t < r, c t = part H m e' (o + e * t)) : ∑ t ∈ range r, c t = part H M e o := by
  obtain ⟨rfl, rfl⟩ := hM
  --> h : ∀ t < r, c t = part H m (e * r) (o + e * t)  ⊢ ∑ t ∈ range r, c t = part H (m * r) e o
  rw [sum_congr rfl fun t ht => h t (mem_range.1 ht)]; clear h
  --> ⊢ ∑ t ∈ range r, part H m (e * r) (o + e * t) = part H (m * r) e o
  simp only [part]; rw [sum_comm]
  --> ⊢ ∑ y ∈ range m, ∑ x ∈ range r, H (o + e * x + e * r * y) = ∑ z ∈ range (m * r), H (o + e * z)
  induction m with
  --> ⊢ ∑ y ∈ range 0, ∑ x ∈ range r, H (o + e * x + e * r * y) = ∑ z ∈ range (0 * r), H (o + e * z)
  | zero => simp
  | succ m ih =>
    --> ih : ∑ y ∈ range m, ∑ x ∈ range r, H (o + e * x + e * r * y) = ∑ z ∈ range (m * r), H (o + e * z)
    --> ⊢ ∑ y ∈ range (m + 1), ∑ x ∈ range r, H (o + e * x + e * r * y) = ∑ z ∈ range ((m + 1) * r), H (o + e * z)
    rw [sum_range_succ, ih, Nat.succ_mul, sum_range_add]; congr 1
    --> ⊢ ∑ x ∈ range r, H (o + e * x + e * r * m) = ∑ x ∈ range r, H (o + e * (m * r + x))
    exact sum_congr rfl fun t _ => congrArg H (by ring)

/-- A sine series, times a sine, is a cosine series. -/
def sh (a : ℕ → ℝ) (k : ℕ) : ℝ := if k = 0 then 2 * a 1 else a (k + 1) - a (k - 1)
lemma cser_sh {n} {a : ℕ → ℝ} (h : ∀ k, k = 0 ∨ n ≤ k → a k = 0) (θ) :
    cser (n + 1) (sh a) θ = -2 * sin θ * ∑ k ∈ range (n + 1), wt k * a k * cos (k * θ + π / 2) := by
  have : ∀ n, cser (n + 1) (sh a) θ = -2 * sin θ * ∑ k ∈ range (n + 1), wt k * a k * cos (k * θ + π / 2)
      + 2 * a (n + 1) * cos (n * θ) + 2 * a n * cos ((n + 1 : ℕ) * θ) := fun n => by
    --> h : ∀ (k : ℕ), k = 0 ∨ n✝ ≤ k → a k = 0
    --> ⊢ cser (n + 1) (sh a) θ = … + 2 * a (n + 1) * cos (↑n * θ) + 2 * a n * cos (↑(n + 1) * θ)
    induction n with
    --> h : ∀ (k : ℕ), k = 0 ∨ n ≤ k → a k = 0
    --> ⊢ cser (0 + 1) (sh a) θ = -2 * sin θ * ∑ k ∈ range (0 + 1), wt k * a k * cos (↑k * θ + π / 2) + 2 * a (0 + 1) * cos (↑0 * θ) + 2 * a 0 * cos (↑(0 + 1) * θ)
    | zero => simp [cser, wt, sh, h 0]
    | succ n ih =>
      --> ih : cser (n + 1) (sh a) θ = -2 * sin θ * ∑ k ∈ range (n + 1), wt k * a k * cos (↑k * θ + π / 2) + 2 * a (n + 1) * cos (↑n * θ) + 2 * a n * cos (↑(n + 1) * θ)
      --> ⊢ cser (n + 1 + 1) (sh a) θ = -2 * sin θ * ∑ k ∈ range (n + 1 + 1), wt k * a k * cos (↑k * θ + π / 2) + 2 * a (n + 1 + 1) * cos (↑(n + 1) * θ) + 2 * a (n + 1) * cos (↑(n + 1 + 1) * θ)
      rw [cser, sum_range_succ, ← cser, ih, sum_range_succ _ (n + 1),
        show ((n + 1 + 1 : ℕ) : ℝ) * θ = (n + 1 : ℕ) * θ + θ by push_cast; /-> ⊢ (↑n + 1 + 1) * θ = (↑n + 1) * θ + θ -/ ring,
        show (n : ℝ) * θ = (n + 1 : ℕ) * θ - θ by push_cast; ring, cos_add_pi_div_two, cos_add _ θ, cos_sub]
      simp only [show wt (n + 1) = 2 from rfl, show sh a (n + 1) = a (n + 1 + 1) - a n from rfl]; /-> ⊢ -2 * sin θ * ∑ k ∈ range (n + 1), wt k * a k * cos (↑k * θ + π / 2) + 2 * a (n + 1) * (cos (↑(n + 1) * θ) * cos θ + sin (↑(n + 1) * θ) * sin θ) + 2 * a n * cos (↑(n + 1) * θ) + 2 * (a (n + 1 + 1) - a n) * cos (↑(n + 1) * θ) = -2 * sin θ * (∑ k ∈ range (n + 1), wt k * a k * cos (↑k * θ + π / 2) + 2 * a (n + 1) * -sin (↑(n + 1) * θ)) + … + 2 * a (n + 1) * (cos (↑(n + 1) * θ) * cos θ - sin (↑(n + 1) * θ) * sin θ) -/ ring
  rw [this, h n (by omega), h (n + 1) (by omega)]; /-> ⊢ … + 2 * 0 * cos (↑n * θ) + 2 * 0 * cos (↑(n + 1) * θ) = -2 * sin θ * ∑ k ∈ range (n + 1), wt k * a k * cos (↑k * θ + π / 2) -/ ring
def cser2 (n : ℕ) (c : ℕ → ℕ → ℝ) (θ φ : ℝ) : ℝ := cser n (fun l => cser n (fun k => c k l) θ) φ
lemma cser2_cc (n c θ φ) : cser2 n c θ φ = Ser n 0 0 c (pt θ φ) := by
  simp only [cser2, cser, Ser_ap, pt0, pt1, mul_sum, sum_mul, add_zero]; /-> ⊢ ∑ x ∈ range n, ∑ i ∈ range n, wt x * (wt i * c i x * cos (↑i * θ)) * cos (↑x * φ) = ∑ x ∈ range n, ∑ x_1 ∈ range n, wt x_1 * wt x * c x_1 x * (cos (↑x_1 * θ) * cos (↑x * φ)) -/ exact sum2 fun _ _ => by ring
lemma cser2_sc {n} {c : ℕ → ℕ → ℝ} (h : ∀ l k, k = 0 ∨ n ≤ k → c k l = 0) (θ φ) :
    cser2 (n + 1) (fun k l => sh (c · l) k) θ φ = -2 * sin θ * Ser (n + 1) (π / 2) 0 c (pt θ φ) := by
  simp only [cser2, fun l => cser_sh (h l)]
  --> ⊢ cser (n + 1) (fun l => -2 * sin θ * ∑ k ∈ range (n + 1), wt k * c k l * cos (↑k * θ + π / 2)) φ = …
  simp only [cser, Ser_ap, pt0, pt1, mul_sum, sum_mul, add_zero]; /-> ⊢ ∑ x ∈ range (n + 1), ∑ i ∈ range (n + 1), wt x * (-2 * sin θ * (wt i * c i x * cos (↑i * θ + π / 2))) * cos (↑x * φ) = ∑ x ∈ range (n + 1), ∑ i ∈ range (n + 1), -2 * sin θ * (wt i * wt x * c i x * (cos (↑i * θ + π / 2) * cos (↑x * φ))) -/ exact sum2 fun _ _ => by ring
lemma cser2_sw (n) (c : ℕ → ℕ → ℝ) (θ φ) : cser2 n (fun k l => c l k) θ φ = cser2 n c φ θ := by
  rw [cser2_cc, cser2_cc, ← Ser_sw]; /-> ⊢ ↑(sw (Ser n 0 0 c)) (pt θ φ) = ↑(Ser n 0 0 c) (pt φ θ) -/ rfl

lemma cos_taylor (x t s : ℝ) (J : ℕ) (ht : |t| ≤ s) (hs : 2 * s ≤ J + 1) :
    |cos (x + t) - ∑ a ∈ range J, cos (x + a * π / 2) * t ^ a / a.factorial| ≤ s ^ J / J.factorial * 2 := by
  have h := Complex.exp_bound' (x := t * Complex.I) (n := J) (by
    --> ⊢ ‖↑t * Complex.I‖ / ↑J.succ ≤ 1 / 2
    rw [div_le_iff₀ (by positivity)]; simp; /-> ⊢ |t| ≤ 2⁻¹ * (↑J + 1) -/ linarith)
  --> h : ‖Complex.exp (↑t * Complex.I) - ∑ m ∈ range J, (↑t * Complex.I) ^ m / ↑m.factorial‖ ≤ ‖↑t * Complex.I‖ ^ J / ↑J.factorial * 2
  have e : ∀ a : ℕ, Complex.exp (x * Complex.I) * ((t * Complex.I) ^ a / a.factorial) =
      Complex.exp ((x + a * π / 2 : ℝ) * Complex.I) * (t ^ a / a.factorial : ℝ) := fun a => by
    --> a : ℕ
    --> ⊢ Complex.exp (↑x * Complex.I) * ((↑t * Complex.I) ^ a / ↑a.factorial) = Complex.exp (↑(x + ↑a * π / 2) * Complex.I) * ↑(t ^ a / ↑a.factorial)
    rw [show ((x + a * π / 2 : ℝ) : ℂ) * Complex.I = x * Complex.I + a * (π / 2 * Complex.I) by push_cast; /-> ⊢ (↑x + ↑a * ↑π / 2) * Complex.I = ↑x * Complex.I + ↑a * (↑π / 2 * Complex.I) -/ ring,
      Complex.exp_add, Complex.exp_nat_mul, Complex.exp_pi_div_two_mul_I]; push_cast; /-> ⊢ … = Complex.exp (↑x * Complex.I) * Complex.I ^ a * (↑t ^ a / ↑a.factorial) -/ ring
  have k := Complex.abs_re_le_norm (Complex.exp (x * Complex.I) *
    (Complex.exp (t * Complex.I) - ∑ a ∈ range J, (t * Complex.I) ^ a / a.factorial))
  --> k : |(Complex.exp (↑x * Complex.I) * (Complex.exp (↑t * Complex.I) - ∑ a ∈ range J, (↑t * Complex.I) ^ a / ↑a.factorial)).re| ≤ ‖Complex.exp (↑x * Complex.I) * (Complex.exp (↑t * Complex.I) - ∑ a ∈ range J, (↑t * Complex.I) ^ a / ↑a.factorial)‖
  rw [norm_mul, Complex.norm_exp_ofReal_mul_I, one_mul, mul_sub, mul_sum, ← Complex.exp_add, ← add_mul, ← Complex.ofReal_add] at k
  --> k : |(Complex.exp (↑(x + t) * Complex.I) - ∑ i ∈ range J, Complex.exp (↑x * Complex.I) * ((↑t * Complex.I) ^ i / ↑i.factorial)).re| ≤ ‖Complex.exp (↑t * Complex.I) - …‖
  simp only [e, Complex.sub_re, Complex.re_sum, Complex.re_mul_ofReal, Complex.exp_ofReal_mul_I_re] at k
  --> k : |cos (x + t) - ∑ x_1 ∈ range J, cos (x + ↑x_1 * π / 2) * (t ^ x_1 / ↑x_1.factorial)| ≤ …
  simp only [mul_div_assoc (cos _)]
  --> ⊢ |cos (x + t) - ∑ x_1 ∈ range J, cos (x + ↑x_1 * π / 2) * (t ^ x_1 / ↑x_1.factorial)| ≤ s ^ J / ↑J.factorial * 2
  refine (k.trans h).trans ?_
  --> ⊢ ‖↑t * Complex.I‖ ^ J / ↑J.factorial * 2 ≤ s ^ J / ↑J.factorial * 2
  gcongr; /-> ⊢ ‖↑t * Complex.I‖ ≤ s -/ simpa using ht

def tay (G i a k : ℕ) : ℝ := cos (k * (π * i / G) + a * π / 2) * (k * (π / G / 2)) ^ a / a.factorial
def rem (G J k : ℕ) : ℝ := (k * (π / G / 2)) ^ J / J.factorial * 2
lemma near {G J K : ℕ} (hG : 0 < G) (hK : 2 * (K * (π / G / 2)) ≤ J + 1) (θ : ℝ) : ∃ i < G + 1, ∃ τ : ℝ, |τ| ≤ 1 ∧
    ∀ k < K, |cos ((k : ℕ) * θ) - ∑ a ∈ range J, tay G i a k * τ ^ a| ≤ rem G J k := by
  obtain ⟨φ, h0, h1, e⟩ : ∃ φ, 0 ≤ φ ∧ φ ≤ π ∧ ∀ k : ℕ, cos (k * θ) = cos (k * φ) :=
    ⟨arccos (cos θ), arccos_nonneg _, arccos_le_pi _, fun k => by
      --> k : ℕ  ⊢ cos (↑k * θ) = cos (↑k * arccos (cos θ))
      have := fun x => Polynomial.Chebyshev.T_real_cos x k
      --> this : ∀ (x : ℝ), Polynomial.eval (cos x) (Polynomial.Chebyshev.T ℝ ↑k) = cos (↑↑k * x)
      simp only [Int.cast_natCast] at this
      --> this : ∀ (x : ℝ), Polynomial.eval (cos x) (Polynomial.Chebyshev.T ℝ ↑k) = cos (↑k * x)
      rw [← this, ← this, cos_arccos (neg_one_le_cos _) (cos_le_one _)]⟩
  obtain ⟨y, y0, y1, rfl⟩ : ∃ y : ℝ, 0 ≤ y ∧ y ≤ G ∧ φ = π * y / G :=
    ⟨G * φ / π, by positivity, by rw [div_le_iff₀ pi_pos]; gcongr, by field_simp⟩
  have a := Nat.floor_le (a := y + 1 / 2) (by positivity)
  --> a : ↑⌊y + 1 / 2⌋₊ ≤ y + 1 / 2
  have b := Nat.lt_floor_add_one (y + 1 / 2)
  --> b : y + 1 / 2 < ↑⌊y + 1 / 2⌋₊ + 1
  generalize ⌊y + 1 / 2⌋₊ = i at a b
  --> i : ℕ;  a : ↑i ≤ y + 1 / 2;  b : y + 1 / 2 < ↑i + 1
  have hτ : |2 * (y - i)| ≤ 1 := abs_le.2 ⟨by linarith, by linarith⟩
  refine ⟨i, by rify; linarith, _, hτ, fun k hk => ?_⟩
  --> k : ℕ;  hk : k < K  ⊢ |cos (↑k * θ) - ∑ a ∈ range J, tay G i a k * (2 * (y - ↑i)) ^ a| ≤ rem G J k
  have := cos_taylor (k * (π * i / G)) (k * (π / G / 2) * (2 * (y - i))) (k * (π / G / 2)) J
    (by rw [abs_mul, abs_of_nonneg (by positivity)]; /-> ⊢ ↑k * (π / ↑G / 2) * |2 * (y - ↑i)| ≤ ↑k * (π / ↑G / 2) -/ exact mul_le_of_le_one_right (by positivity) hτ)
    (le_trans (by gcongr) hK)
  --> this : |cos (↑k * (π * ↑i / ↑G) + ↑k * (π / ↑G / 2) * (2 * (y - ↑i))) - ∑ a ∈ range J, cos (↑k * (π * ↑i / ↑G) + ↑a * π / 2) * (↑k * (π / ↑G / 2) * (2 * (y - ↑i))) ^ a / ↑a.factorial| ≤ (↑k * (π / ↑G / 2)) ^ J / ↑J.factorial * 2
  refine le_of_eq_of_le ?_ this
  --> ⊢ … = |cos (↑k * (π * ↑i / ↑G) + ↑k * (π / ↑G / 2) * (2 * (y - ↑i))) - ∑ a ∈ range J, cos (↑k * (π * ↑i / ↑G) + ↑a * π / 2) * (↑k * (π / ↑G / 2) * (2 * (y - ↑i))) ^ a / ↑a.factorial|
  rw [e]; congr 2
  --> ⊢ cos (↑k * (π * y / ↑G)) = cos (↑k * (π * ↑i / ↑G) + ↑k * (π / ↑G / 2) * (2 * (y - ↑i)))
  · congr 1; /-> ⊢ ↑k * (π * y / ↑G) = ↑k * (π * ↑i / ↑G) + ↑k * (π / ↑G / 2) * (2 * (y - ↑i)) -/ ring
  --> ⊢ ∑ a ∈ range J, tay G i a k * (2 * (y - ↑i)) ^ a = ∑ a ∈ range J, cos (↑k * (π * ↑i / ↑G) + ↑a * π / 2) * (↑k * (π / ↑G / 2) * (2 * (y - ↑i))) ^ a / ↑a.factorial
  · exact sum_congr rfl fun a _ => by rw [tay, mul_pow _ (2 * (y - i))]; /-> a : ℕ;  x✝ : a ∈ range J  ⊢ … * (↑k * (π / ↑G / 2)) ^ a / ↑a.factorial * (2 * (y - ↑i)) ^ a = cos (↑k * (π * ↑i / ↑G) + ↑a * π / 2) * ((↑k * (π / ↑G / 2)) ^ a * (2 * (y - ↑i)) ^ a) / ↑a.factorial -/ ring

/-- A lower bound on a series, from its Taylor polynomials on a grid of small squares. -/
lemma positive {n G J K : ℕ} {c : ℕ → ℕ → ℝ} {m : ℝ} (hG : 0 < G) (hK : 2 * (K * (π / G / 2)) ≤ J + 1) (hn : K ≤ n)
    (H : ∀ i < G + 1, ∀ j < G + 1, m + (∑ l ∈ range n, ∑ k ∈ range n, |wt k * wt l * c k l| *
      if k < K ∧ l < K then rem G J k + rem G J l + rem G J k * rem G J l else 1) ≤
      ∑ a ∈ range J, ∑ b ∈ range J, (fun z : ℝ => if a + b = 0 then z else -|z|)
        (∑ l ∈ range K, (∑ k ∈ range K, wt k * wt l * c k l * tay G i a k) * tay G j b l)) (r) : m ≤ Ser n 0 0 c r := by
  obtain ⟨i, hi, τ, hτ, ex⟩ := near hG hK (2 * π * r 0)
  --> i : ℕ;  hi : i < G + 1;  τ : ℝ;  hτ : |τ| ≤ 1
  --> ex : ∀ k < K, |cos (↑k * (2 * π * r 0)) - ∑ a ∈ range J, tay G i a k * τ ^ a| ≤ rem G J k
  obtain ⟨j, hj, σ, hσ, ey⟩ := near hG hK (2 * π * r 1)
  --> j : ℕ;  hj : j < G + 1;  σ : ℝ;  hσ : |σ| ≤ 1
  --> ey : ∀ k < K, |cos (↑k * (2 * π * r 1)) - ∑ a ∈ range J, tay G j a k * σ ^ a| ≤ rem G J k
  refine le_of_add_le_add_right ((H i hi j hj).trans ?_)
  --> ⊢ ∑ a ∈ range J, ∑ b ∈ range J, (fun z => if a + b = 0 then z else -|z|) (∑ l ∈ range K, (∑ k ∈ range K, wt k * wt l * c k l * tay G i a k) * tay G j b l) ≤ ↑(Ser n 0 0 c) r + ∑ l ∈ range n, ∑ k ∈ range n, |wt k * wt l * c k l| * if k < K ∧ l < K then rem G J k + rem G J l + rem G J k * rem G J l else 1
  calc _ ≤ ∑ a ∈ range J, ∑ b ∈ range J,
        (∑ l ∈ range K, (∑ k ∈ range K, wt k * wt l * c k l * tay G i a k) * tay G j b l) * (τ ^ a * σ ^ b) := by
        refine sum_le_sum fun a _ => sum_le_sum fun b _ => ?_
        --> a : ℕ;  x✝¹ : a ∈ range J;  b : ℕ;  x✝ : b ∈ range J
        --> ⊢ (fun z => if a + b = 0 then z else -|z|) (∑ l ∈ range K, (∑ k ∈ range K, wt k * wt l * c k l * tay G i a k) * tay G j b l) ≤ (∑ l ∈ range K, (∑ k ∈ range K, wt k * wt l * c k l * tay G i a k) * tay G j b l) * (τ ^ a * σ ^ b)
        beta_reduce; split_ifs with h
        --> h : a + b = 0  ⊢ ∑ l ∈ range K, … ≤ …
        · simp [show a = 0 by omega, show b = 0 by omega]
        --> h : ¬a + b = 0  ⊢ -|∑ l ∈ range K, …| ≤ …
        · refine (abs_le.1 ?_).1
          --> ⊢ |…| ≤ |∑ l ∈ range K, (∑ k ∈ range K, wt k * wt l * c k l * tay G i a k) * tay G j b l|
          rw [abs_mul, abs_mul, abs_pow, abs_pow]
          --> ⊢ … * (|τ| ^ a * |σ| ^ b) ≤ |∑ l ∈ range K, (∑ k ∈ range K, wt k * wt l * c k l * tay G i a k) * tay G j b l|
          exact mul_le_of_le_one_right (abs_nonneg _) (mul_le_one₀ (pow_le_one₀ (abs_nonneg _) hτ) (by positivity) (pow_le_one₀ (abs_nonneg _) hσ))
    _ = ∑ l ∈ range K, ∑ k ∈ range K, wt k * wt l * c k l *
        ((∑ a ∈ range J, tay G i a k * τ ^ a) * ∑ b ∈ range J, tay G j b l * σ ^ b) := by
        simp only [sum_mul]; simp only [mul_sum]
        --> ⊢ ∑ x ∈ range J, ∑ x_1 ∈ range J, ∑ x_2 ∈ range K, ∑ i_1 ∈ range K, wt i_1 * wt x_2 * c i_1 x_2 * tay G i x i_1 * tay G j x_1 x_2 * (τ ^ x * σ ^ x_1) = ∑ x ∈ range K, ∑ x_1 ∈ range K, ∑ x_2 ∈ range J, ∑ i_1 ∈ range J, wt x_1 * wt x * c x_1 x * (tay G i x_2 x_1 * τ ^ x_2 * (tay G j i_1 x * σ ^ i_1))
        rw [← sum_product', ← sum_product' (range K)]
        --> ⊢ ∑ x ∈ range J ×ˢ range J, ∑ x_1 ∈ range K, ∑ i_1 ∈ range K, wt i_1 * wt x_1 * c i_1 x_1 * tay G i x.1 i_1 * tay G j x.2 x_1 * (τ ^ x.1 * σ ^ x.2) = ∑ x ∈ range K ×ˢ range K, ∑ x_1 ∈ range J, ∑ i_1 ∈ range J, wt x.2 * wt x.1 * c x.2 x.1 * (tay G i x_1 x.2 * τ ^ x_1 * (tay G j i_1 x.1 * σ ^ i_1))
        conv_lhs => enter [2, x]; rw [← sum_product']
        --> ⊢ ∑ x ∈ range J ×ˢ range J, ∑ x_1 ∈ range K ×ˢ range K, wt x_1.2 * wt x_1.1 * c x_1.2 x_1.1 * tay G i x.1 x_1.2 * tay G j x.2 x_1.1 * (τ ^ x.1 * σ ^ x.2) = …
        conv_rhs => enter [2, x]; rw [← sum_product']
        --> ⊢ … = ∑ x ∈ range K ×ˢ range K, ∑ x_1 ∈ range J ×ˢ range J, wt x.2 * wt x.1 * c x.2 x.1 * (tay G i x_1.1 x.2 * τ ^ x_1.1 * (tay G j x_1.2 x.1 * σ ^ x_1.2))
        rw [sum_comm]; /-> ⊢ ∑ y ∈ range K ×ˢ range K, ∑ x ∈ range J ×ˢ range J, wt y.2 * wt y.1 * c y.2 y.1 * tay G i x.1 y.2 * tay G j x.2 y.1 * (τ ^ x.1 * σ ^ x.2) = … -/ exact sum_congr rfl fun _ _ => sum_congr rfl fun _ _ => by ring
    _ = ∑ l ∈ range n, ∑ k ∈ range n, if k < K ∧ l < K then wt k * wt l * c k l *
        ((∑ a ∈ range J, tay G i a k * τ ^ a) * ∑ b ∈ range J, tay G j b l * σ ^ b) else 0 := by
        rw [← sum_ext hn]; refine sum_congr rfl fun l _ => ?_
        --> l : ℕ;  x✝ : l ∈ range n  ⊢ (if l < K then … else 0) = …
        by_cases h : l < K <;> simp [h, sum_ext hn]
    _ ≤ _ := by
        simp only [Ser_ap, ← sum_add_distrib, add_zero]
        --> ⊢ … ≤ ∑ x ∈ range n, ∑ x_1 ∈ range n, (wt x_1 * wt x * c x_1 x * (cos (↑x_1 * (2 * π * r 0)) * cos (↑x * (2 * π * r 1))) + |wt x_1 * wt x * c x_1 x| * if x_1 < K ∧ x < K then rem G J x_1 + rem G J x + rem G J x_1 * rem G J x else 1)
        refine sum_le_sum fun l _ => sum_le_sum fun k _ => ?_
        --> l : ℕ;  x✝¹ : l ∈ range n;  k : ℕ;  x✝ : k ∈ range n
        --> ⊢ (if k < K ∧ l < K then … else 0) ≤ wt k * wt l * c k l * (cos (↑k * (2 * π * r 0)) * cos (↑l * (2 * π * r 1))) + |wt k * wt l * c k l| * if k < K ∧ l < K then rem G J k + rem G J l + rem G J k * rem G J l else 1
        have le : ∀ c x y e : ℝ, |x - y| ≤ e → c * x ≤ c * y + |c| * e := fun c x y e h => by
          --> H : ∀ i < G + 1, ∀ j < G + 1, (m + ∑ l ∈ range n, ∑ k ∈ range n, |wt k * wt l * c✝ k l| * …) ≤ ∑ a ∈ range J, ∑ b ∈ range J, … (∑ l ∈ range K, (∑ k ∈ range K, wt k * wt l * c✝ k l * tay G i a k) * tay G j b l)
          --> c x y e : ℝ;  h : |x - y| ≤ e  ⊢ c * x ≤ c * y + |c| * e
          linarith [(le_abs_self (c * (x - y))).trans ((abs_mul _ _).le.trans (mul_le_mul_of_nonneg_left h (abs_nonneg c)))]
        have ml : ∀ {x y a b : ℝ}, |x| ≤ a → |y| ≤ b → -(a * b) ≤ x * y ∧ x * y ≤ a * b := fun h k =>
          abs_le.1 ((abs_mul _ _).le.trans (mul_le_mul h k (abs_nonneg _) ((abs_nonneg _).trans h)))
        have cx := abs_cos_le_one (k * (2 * π * r 0)); have cy := abs_cos_le_one (l * (2 * π * r 1))
        --> cx : |cos (↑k * (2 * π * r 0))| ≤ 1;  cy : |cos (↑l * (2 * π * r 1))| ≤ 1
        split_ifs with h
        --> h : k < K ∧ l < K  ⊢ … ≤ … + |wt k * wt l * c k l| * (rem G J k + rem G J l + rem G J k * rem G J l)
        · have a := ml (ex k h.1) (ey l h.2); have b := ml cx (ey l h.2); have c := ml (ex k h.1) cy
          --> H : ∀ i < G + 1, ∀ j < G + 1, (m + ∑ l ∈ range n, ∑ k ∈ range n, |wt k * wt l * c✝ k l| * …) ≤ ∑ a ∈ range J, ∑ b ∈ range J, … (∑ l ∈ range K, (∑ k ∈ range K, wt k * wt l * c✝ k l * tay G i a k) * tay G j b l)
          --> a : -(rem G J k * rem G J l) ≤ (cos (↑k * (2 * π * r 0)) - ∑ a ∈ range J, tay G i a k * τ ^ a) * (cos (↑l * (2 * π * r 1)) - ∑ a ∈ range J, tay G j a l * σ ^ a) ∧ (cos (↑k * (2 * π * r 0)) - ∑ a ∈ range J, tay G i a k * τ ^ a) * (cos (↑l * (2 * π * r 1)) - ∑ a ∈ range J, tay G j a l * σ ^ a) ≤ rem G J k * rem G J l
          --> b : -(1 * rem G J l) ≤ cos (↑k * (2 * π * r 0)) * (cos (↑l * (2 * π * r 1)) - ∑ a ∈ range J, tay G j a l * σ ^ a) ∧ cos (↑k * (2 * π * r 0)) * (cos (↑l * (2 * π * r 1)) - ∑ a ∈ range J, tay G j a l * σ ^ a) ≤ 1 * rem G J l
          --> c : -(rem G J k * 1) ≤ (cos (↑k * (2 * π * r 0)) - ∑ a ∈ range J, tay G i a k * τ ^ a) * cos (↑l * (2 * π * r 1)) ∧ (cos (↑k * (2 * π * r 0)) - ∑ a ∈ range J, tay G i a k * τ ^ a) * cos (↑l * (2 * π * r 1)) ≤ rem G J k * 1
          --> ⊢ wt k * wt l * c✝ k l * … ≤ wt k * wt l * c✝ k l * … + |wt k * wt l * c✝ k l| * …
          exact le _ _ _ _ (abs_le.2 ⟨by linarith, by linarith⟩)
        --> h : ¬(k < K ∧ l < K)
        --> ⊢ 0 ≤ wt k * wt l * c k l * (cos (↑k * (2 * π * r 0)) * cos (↑l * (2 * π * r 1))) + |wt k * wt l * c k l| * 1
        · have a := ml cx cy
          --> a : -(1 * 1) ≤ cos (↑k * (2 * π * r 0)) * cos (↑l * (2 * π * r 1)) ∧ cos (↑k * (2 * π * r 0)) * cos (↑l * (2 * π * r 1)) ≤ 1 * 1
          exact (mul_zero _).ge.trans (le _ 0 _ _ (abs_le.2 ⟨by linarith, by linarith⟩))

end GP
end

/-! ## 5. The numerical facts imply the claim -/
noncomputable section
namespace GP
open Finset Real

lemma wt_eq : Numerics.wt = wt := rfl
lemma cut_eq (f x) : Numerics.cut f x = x := by simp [Numerics.cut]
lemma chop_eq (f x) : Numerics.chop f x = x := by simp [Numerics.chop]
lemma trim_eq (x y) : Numerics.trim x y = x := add_sub_cancel_right x y
def Y (i j f : ℕ) : ℝ := cser2 (Numerics.N + 1) (Numerics.cc f) (th Numerics.nx i) (th Numerics.ny j)
def LF (i j : ℕ) : ℝ := Numerics.leaf i j (Y i j 0) (Y i j 1) (Y i j 2) (Y i j 3) (Y i j 4) (Y i j 5) (Y i j 6)
def HX (i : ℕ) : ℝ := ∑ j ∈ range Numerics.ny, LF i j
lemma leaf_congr (i j) (a : ℕ → ℝ) (h : ∀ f, a f = Y i j f) :
    Numerics.leaf i j (a 0) (a 1) (a 2) (a 3) (a 4) (a 5) (a 6) = LF i j := by simp only [h, LF]
lemma Rep.turn (n M : ℕ) {m e o} {a : ℕ → ℕ → ℝ} {F : ℕ → ℝ → ℝ} (h : ∀ l, Rep m 1 e o (a l) (F l)) :
    Rep n M 1 0 (fun l => a l 0) (cser M fun l => F l (th m o)) := by
  simp only [fun l => (h l).stop]; /-> ⊢ Rep n M 1 0 (fun l => F l (th m o)) (cser M fun l => F l (th m o)) -/ exact Rep.start _ _ _
lemma sum_flat (c : ℕ → ℝ) {m r : ℕ} (h : r ≤ m * 7) :
    ∑ t ∈ range m, ∑ b ∈ range 7, (if t * 7 + b < r then c (t * 7 + b) else 0) = ∑ t ∈ range r, c t := by
  rw [← sum_ext h]; clear h
  --> ⊢ … = ∑ k ∈ range (m * 7), if k < r then c k else 0
  induction m with
  --> ⊢ (∑ t ∈ range 0, …) = ∑ k ∈ range (0 * 7), if k < r then c k else 0
  | zero => simp
  --> ih : (∑ t ∈ range m, ∑ b ∈ range 7, if t * 7 + b < r then c (t * 7 + b) else 0) = ∑ k ∈ range (m * 7), if k < r then c k else 0
  --> ⊢ (∑ t ∈ range (m + 1), …) = ∑ k ∈ range ((m + 1) * 7), if k < r then c k else 0
  | succ m ih => rw [sum_range_succ, ih, Nat.succ_mul, sum_range_add]

lemma total_eq (hn : Numerics.nx = 1216 ∧ Numerics.ny = 1280 ∧ Numerics.N < Numerics.nx ∧ Numerics.N < Numerics.ny) :
    Numerics.total = part HX Numerics.nx 1 0 := by
  have h0 := fun l f => Rep.start Numerics.nx (Numerics.N + 1) fun k => Numerics.cc f k l
  delta Numerics.total
  extract_lets +onlyGivenNames -merge -underBinder node1
  refine (sum_flat node1 (by omega)).trans ?_
  refine part_split 64 19 (by omega) fun t1 ht1 => ?_
  unfold node1; clear node1
  extract_lets +onlyGivenNames -merge -underBinder o1 a1
  have h1 := fun l f => (h0 l f).radix 19 64 t1 (b := a1 l f) (e' := 19) (o' := o1)
    (fun j => by simp only [a1, Numerics.cheb1, cut_eq, chop_eq, trim_eq]; rfl) rfl (by omega)
  clear_value a1
  extract_lets +onlyGivenNames -merge -underBinder p2 node2
  refine part_split 32 38 (by omega) fun t2 ht2 => ?_
  unfold node2; clear node2
  extract_lets +onlyGivenNames -merge -underBinder o2 a2
  have h2 := fun l f => (h1 l f).two 32 t2 (b := a2 l f) (e' := 38) (o' := o2)
    (fun j => by simp only [a2, p2, Numerics.twx, cut_eq, chop_eq, trim_eq]) ht2 rfl (by omega)
  clear_value a2
  extract_lets +onlyGivenNames -merge -underBinder p3 node3
  refine part_split 16 76 (by omega) fun t3 ht3 => ?_
  unfold node3; clear node3
  extract_lets +onlyGivenNames -merge -underBinder o3 a3
  have h3 := fun l f => (h2 l f).two 16 t3 (b := a3 l f) (e' := 76) (o' := o3)
    (fun j => by simp only [a3, p3, Numerics.twx, cut_eq, chop_eq, trim_eq]) ht3 rfl (by omega)
  clear_value a3
  extract_lets +onlyGivenNames -merge -underBinder p4 node4
  refine part_split 8 152 (by omega) fun t4 ht4 => ?_
  unfold node4; clear node4
  extract_lets +onlyGivenNames -merge -underBinder o4 a4
  have h4 := fun l f => (h3 l f).two 8 t4 (b := a4 l f) (e' := 152) (o' := o4)
    (fun j => by simp only [a4, p4, Numerics.twx, cut_eq, chop_eq, trim_eq]) ht4 rfl (by omega)
  clear_value a4
  extract_lets +onlyGivenNames -merge -underBinder pa ba pb bb pc node5
  refine part_split 1 1216 (by omega) fun t5 ht5 => ?_
  unfold node5; clear node5
  extract_lets +onlyGivenNames -merge -underBinder o5 a5
  have ha := fun l f => (h4 l f).two 4 (t5 % 2) (b := ba (t5 % 2) l f) (e' := 304)
    (fun j => by simp only [ba, pa, Numerics.twx, cut_eq, chop_eq, trim_eq]) (by omega) rfl (by omega)
  have hb := fun l f => (ha l f).two 2 (t5 / 2 % 2) (b := bb (t5 % 2) (t5 / 2 % 2) l f) (e' := 608)
    (fun j => by simp only [bb, pb, Numerics.twx, cut_eq, chop_eq, trim_eq]) (by omega) rfl (by omega)
  have h5 := fun l f => (hb l f).two 1 (t5 / 4) (b := a5 l f) (e' := 1216) (o' := o5)
    (fun j => by simp only [a5, pc, Numerics.twx, cut_eq, chop_eq, trim_eq]) (by omega) (by unfold o5; omega) (by omega)
  clear_value a5
  refine Eq.trans ?_ ((part_all (LF o5) Numerics.ny).trans (part_one HX _ o5).symm)
  have k0 := fun f => Rep.turn Numerics.ny (Numerics.N + 1) fun l => h5 l f
  extract_lets +onlyGivenNames -merge -underBinder node6
  refine part_split 256 5 (by omega) fun t6 ht6 => ?_
  unfold node6; clear node6
  extract_lets +onlyGivenNames -merge -underBinder o6 a6
  have h6 := fun f => (k0 f).radix 5 256 t6 (b := a6 f) (e' := 5) (o' := o6)
    (fun j => by simp only [a6, Numerics.cheb6, cut_eq, chop_eq, trim_eq]; rfl) rfl (by omega)
  clear_value a6
  extract_lets +onlyGivenNames -merge -underBinder p7 node7
  refine part_split 128 10 (by omega) fun t7 ht7 => ?_
  unfold node7; clear node7
  extract_lets +onlyGivenNames -merge -underBinder o7 a7
  have h7 := fun f => (h6 f).two 128 t7 (b := a7 f) (e' := 10) (o' := o7)
    (fun j => by simp only [a7, p7, Numerics.twy, cut_eq, chop_eq, trim_eq]) ht7 rfl (by omega)
  clear_value a7
  extract_lets +onlyGivenNames -merge -underBinder p8 node8
  refine part_split 64 20 (by omega) fun t8 ht8 => ?_
  unfold node8; clear node8
  extract_lets +onlyGivenNames -merge -underBinder o8 a8
  have h8 := fun f => (h7 f).two 64 t8 (b := a8 f) (e' := 20) (o' := o8)
    (fun j => by simp only [a8, p8, Numerics.twy, cut_eq, chop_eq, trim_eq]) ht8 rfl (by omega)
  clear_value a8
  extract_lets +onlyGivenNames -merge -underBinder p9 node9
  refine part_split 32 40 (by omega) fun t9 ht9 => ?_
  unfold node9; clear node9
  extract_lets +onlyGivenNames -merge -underBinder o9 a9
  have h9 := fun f => (h8 f).two 32 t9 (b := a9 f) (e' := 40) (o' := o9)
    (fun j => by simp only [a9, p9, Numerics.twy, cut_eq, chop_eq, trim_eq]) ht9 rfl (by omega)
  clear_value a9
  extract_lets +onlyGivenNames -merge -underBinder p10 node10
  refine part_split 16 80 (by omega) fun t10 ht10 => ?_
  … (32 more lines like those above)
  clear_value a14
  exact (leaf_congr o5 o14 (fun f => a14 f 0) fun f => (h14 f).stop).trans (part_one (LF o5) _ o14).symm


open Numerics (N nx ny co ca cb cw amp kap mu lam lam2 four hgt nu)
/-- The seven series. -/
def Z (f : ℕ) : A := Ser (N + 1) (if f = 1 ∨ f = 5 then π / 2 else 0) (if f = 3 then π / 2 else 0) (co f)
def WW : A := Vf hgt + C kap * Z 0 ^ 2 - C mu
def R1 : A := WW * Z 0 + C four * Z 4
def R2 : A := WW * Z 1 + C four * Z 5
def R3 : A := WW * Z 2 + Z 0 * (C kap * (C 2 * (Z 0 * Z 2) - Z 1 ^ 2 - Z 3 ^ 2) - C lam2) + C four * Z 6
def VV : A := WW * (Z 1 ^ 2 - Z 0 * Z 2)
def gp (i j : ℕ) : Plane := pt (th nx i) (th ny j)

lemma Z0 : Z 0 = Ser (N + 1) 0 0 (co 0) := rfl
lemma Z1 : Z 1 = Ser (N + 1) (π / 2) 0 (co 1) := rfl
lemma Z2 : Z 2 = Ser (N + 1) 0 0 (co 2) := rfl
lemma Z3 : Z 3 = sw (Z 1) := by
  rw [Z1, Ser_sw, Z, if_neg (by omega), if_pos rfl]; /-> ⊢ Ser (N + 1) 0 (π / 2) (co 3) = Ser (N + 1) 0 (π / 2) fun k l => co 1 l k -/ exact Ser_congr fun k l => by simp [co]
lemma sw_pt (f : A) (a b) : sw f (pt a b) = f (pt b a) := rfl
lemma Z4 : Z 4 = Ser (N + 1) 0 0 (co 4) := rfl
lemma Z5 : Z 5 = Ser (N + 1) (π / 2) 0 (co 5) := rfl
lemma Z6 : Z 6 = Ser (N + 1) 0 0 (co 6) := rfl
lemma co4 (k l) : co 4 k l = (k * k + l * l : ℕ) * co 0 k l := by simp [co]
lemma co5 (k l) : co 5 k l = (k * k + l * l : ℕ) * co 1 k l - k * co 0 k l := by simp [co]
lemma co6 (k l) : co 6 k l = (k * k + l * l : ℕ) * co 2 k l + k * co 1 k l + l * co 1 l k := by simp [co]
lemma co1_zero (l k) (h : k = 0 ∨ N ≤ k) : co 1 k l = 0 := by
  rw [show co 1 k l = cb k l by simp [co], cb, if_neg (by omega)]
lemma co5_zero (l k) (h : k = 0 ∨ N ≤ k) : co 5 k l = 0 := by
  rw [co5, co1_zero l k h]
  --> ⊢ ↑(k * k + l * l) * 0 - ↑k * co 0 k l = 0
  rcases h with h | h
  --> h : k = 0
  · simp [h]
  --> h : N ≤ k
  · rw [show co 0 k l = ca k l by simp [co], ca, if_neg (by omega)]; /-> ⊢ ↑(k * k + l * l) * 0 - ↑k * 0 = 0 -/ simp

lemma LF_eq (hx : 0 < nx) (hy : 0 < ny) (i j) : LF i j =
    if |R1 (gp i j)| + |R2 (gp i j)| + |R3 (gp i j)| ≤ Numerics.eta ∧ -Numerics.cap ≤ VV (gp i j) then VV (gp i j)
    else 3 * Numerics.cap * ((nx * ny : ℕ) : ℝ) := by
  have s : ∀ n i, 0 < n → ∀ x, -2 * sin (th n i) * x * (1 / (-2 * sin (th n i))) = x := fun n i h x => by
    --> n : ℕ;  h : 0 < n;  x : ℝ  ⊢ -2 * sin (th n i) * x * (1 / (-2 * sin (th n i))) = x
    have : sin (th n i) ≠ 0 := by simpa using sin_th h (one_dvd _) i
    field_simp
  have ye : ∀ f, ¬(f = 1 ∨ f = 5) → f ≠ 3 → Y i j f = Z f (gp i j) := fun f a b => by
    --> f : ℕ;  a : ¬(f = 1 ∨ f = 5);  b : f ≠ 3  ⊢ Y i j f = ↑(Z f) (gp i j)
    rw [Y, cser2_cc, Z, if_neg a, if_neg b, gp, Ser_congr (b := co f) fun k l => by rw [Numerics.cc, if_neg a, if_neg b]]
  have yo : ∀ f, f = 1 ∨ f = 5 → Y i j f * Numerics.sx i = Z f (gp i j) := fun f a => by
    --> f : ℕ;  a : f = 1 ∨ f = 5  ⊢ Y i j f * Numerics.sx i = ↑(Z f) (gp i j)
    rw [Y, show Numerics.cc f = fun k l => sh (co f · l) k by ext k l; /-> k l : ℕ  ⊢ Numerics.cc f k l = sh (fun x => co f x l) k -/ rw [Numerics.cc, if_pos a, sh],
      cser2_sc (by rcases a with rfl | rfl; exacts [co1_zero, co5_zero]), Z, if_pos a, if_neg (by omega)]
    --> ⊢ -2 * sin (th nx i) * ↑(Ser (N + 1) (π / 2) 0 (co f)) (pt (th nx i) (th ny j)) * Numerics.sx i = ↑(Ser (N + 1) (π / 2) 0 (co f)) (gp i j)
    exact s nx i hx _
  have y3 : Y i j 3 * Numerics.sy j = Z 3 (gp i j) := by
    rw [Y, show Numerics.cc 3 = fun k l => sh (co 1 · k) l by ext k l; /-> k l : ℕ  ⊢ Numerics.cc 3 k l = sh (fun x => co 1 x k) l -/ simp [Numerics.cc, sh],
      cser2_sw _ fun k l => sh (co 1 · l) k, cser2_sc co1_zero, Z3, Z1, gp, sw_pt]
    --> ⊢ -2 * sin (th ny j) * ↑(Ser (N + 1) (π / 2) 0 (co 1)) (pt (th ny j) (th nx i)) * Numerics.sy j = ↑(Ser (N + 1) (π / 2) 0 (co 1)) (pt (th ny j) (th nx i))
    exact s ny j hy _
  rw [LF, ye 0 (by simp) (by simp), ye 2 (by simp) (by simp), ye 4 (by simp) (by simp), ye 6 (by simp) (by simp)]
  --> ⊢ Numerics.leaf i j (↑(Z 0) (gp i j)) (Y i j 1) (↑(Z 2) (gp i j)) (Y i j 3) (↑(Z 4) (gp i j)) (Y i j 5) (↑(Z 6) (gp i j)) = …
  have v : Vf hgt (gp i j) = Numerics.vx i * Numerics.vy j := by rw [Vf_ap, gp, pt0, pt1]; /-> ⊢ hgt / 2 * (1 - cos (th nx i)) * (1 - cos (th ny j)) = Numerics.vx i * Numerics.vy j -/ rfl
  simp only [Numerics.leaf, yo 1 (by simp), yo 5 (by simp), y3, R1, R2, R3, VV, WW, add_ap, sub_ap, mul_ap, pow_ap, C_ap, v]

lemma Z_parity (f a b) : Z f (pt (-a) b) = (if f = 1 ∨ f = 5 then -1 else 1) * Z f (pt a b) ∧
    Z f (pt a (-b)) = (if f = 3 then -1 else 1) * Z f (pt a b) := by
  simp only [Z, Ser_ap, pt0, pt1, mul_sum]
  constructor <;> refine sum2 fun l k => ?_ <;> split_ifs <;> simp [cos_add_pi_div_two]
lemma evens : Ev (R1 ^ 2) ∧ Ev (R2 ^ 2) ∧ Ev (R3 ^ 2) ∧ Ev VV := by
  refine ⟨?_, ?_, ?_, ?_⟩ <;> intro a b <;> constructor <;>
    simp only [R1, R2, R3, VV, WW, add_ap, sub_ap, mul_ap, pow_ap, C_ap, Vf_ap, pt0, pt1, cos_neg,
      fun f => (Z_parity f a b).1, fun f => (Z_parity f a b).2, Nat.reduceEqDiff, or_self, or_true, true_or, reduceIte] <;> ring

lemma laps : lap (Z 0) = C (-four) * Z 4 ∧ lap (Z 1) + C (2 * π) * d 0 (Z 0) = C (-four) * Z 5 ∧
    lap (Z 2) + C (2 * π) * (d 0 (Z 1) + sw (d 0 (Z 1))) = C (-four) * Z 6 := by
  have e := fun c => Ser_pi0 (N + 1) 0 0 c
  --> e : ∀ (c : ℕ → ℕ → ℝ), Ser (N + 1) (0 + π / 2 + π / 2) 0 c = Ser (N + 1) 0 0 fun k l => -c k l
  simp only [zero_add] at e
  --> e : ∀ (c : ℕ → ℕ → ℝ), Ser (N + 1) (π / 2 + π / 2) 0 c = Ser (N + 1) 0 0 fun k l => -c k l
  simp only [Z0, Z1, Z2, Z4, Z5, Z6, Ser_lap, Ser_d0, zero_add, e, Ser_sw, Ser_C, Ser_add]
  refine ⟨?_, ?_, ?_⟩ <;> refine Ser_congr fun k l => ?_ <;> simp only [co4, co5, co6, four] <;> push_cast <;> ring

open Numerics (g least cap cells order few mass grid eps0 eps decay Mx Vm Gx value aliasing second top wide) in
theorem final {lo hi : ℝ} (hh : hgt = height) (hc : Numerics.cpl = coupling)
    (f0 : Numerics.total = part HX nx 1 0)
    (f1 : 0 ≤ g ∧ 0 < nx ∧ 0 < ny ∧ 1 ≤ nu ∧ 0 < least ∧ 0 < cap) (f2 : 0 < mass)
    (f3 : 0 < cells ∧ 2 * (few * (π / cells / 2)) ≤ order + 1 ∧ few ≤ N + 1)
    (f4 : ∀ i < cells + 1, ∀ j < cells + 1, least + Numerics.tail ≤ ∑ a ∈ range order, ∑ b ∈ range order,
      Numerics.worst (a + b) (∑ l ∈ range few, Numerics.half i a l * Numerics.tay j b l))
    (f5 : grid ≤ cap * ((nx * ny : ℕ) : ℝ))
    (f6 : 0 ≤ eps0 ∧ Numerics.eta ^ 2 + Numerics.wide1 ^ 2 / decay ≤ eps0 ^ 2 ∧
      Numerics.eta ^ 2 + Numerics.wide2 ^ 2 / decay ≤ eps0 ^ 2 ∧ Numerics.eta ^ 2 + Numerics.wide3 ^ 2 / decay ≤ eps0 ^ 2)
    (f7 : Numerics.e1 (2 + 8 * Vm + 2 * g) ≤ 1 ∧ 4 * Numerics.e3 (2 + 8 * Vm + 2 * g) ≤ amp * least ∧ Numerics.e1 (2 * Mx) ≤ 1)
    (f8 : lo ≤ value - (aliasing + second) ∧ value + (aliasing + second) < hi) : Claim lo ∧ ¬Claim hi := by
  obtain ⟨hg, hx, hy, hν, hm, hcap⟩ := f1
  --> hg : 0 ≤ g;  hx : 0 < nx;  hy : 0 < ny;  hν : 1 ≤ nu;  hm : 0 < least;  hcap : 0 < cap
  have t0 : 0 < amp := one_div_pos.2 (Real.sqrt_pos.2 f2)
  have t1 : amp ^ 2 * mass = 1 := by rw [amp, div_pow, Real.sq_sqrt f2.le, one_pow, one_div_mul_cancel f2.ne']
  have an : ∀ f, An nu (Z f) (wide f) := fun f => An.ser _ _ _ _ _
  have bd : ∀ f, Bd (Z f) (top f) := fun f => (An.ser _ _ _ _ _).bd.mono (by simp only [one_pow, mul_one]; /-> f : ℕ  ⊢ ∑ x ∈ range (N + 1), ∑ x_1 ∈ range (N + 1), |wt x_1 * wt x * co f x_1 x| ≤ top f -/ exact le_rfl)
  have aW : An nu WW Numerics.wideW := ((Vf_an _ _).add ((An.const _).mul (an 0).sq)).sub (An.const _)
  have tot : grid = ∑ i ∈ range nx, ∑ j ∈ range ny, LF i j := by rw [grid, f0, part_all]; /-> ⊢ ∑ i ∈ range nx, HX i = ∑ i ∈ range nx, ∑ j ∈ range ny, LF i j -/ simp only [HX]
  have pen := penalty hcap (LF_eq hx hy) (tot ▸ f5)
  --> pen : ∀ i < nx, ∀ j < ny, |↑R1 (gp i j)| + |↑R2 (gp i j)| + |↑R3 (gp i j)| ≤ Numerics.eta ∧ LF i j = ↑VV (gp i j)
  have res : ∀ i < nx, ∀ j < ny, |R1 (gp i j)| ≤ Numerics.eta ∧ |R2 (gp i j)| ≤ Numerics.eta ∧ |R3 (gp i j)| ≤ Numerics.eta :=
    fun i hi j hj => by
      --> f8 : lo ≤ value - (aliasing + second) ∧ value + (aliasing + second) < hi✝;  i : ℕ;  hi : i < nx
      --> j : ℕ;  hj : j < ny
      --> ⊢ |↑R1 (gp i j)| ≤ Numerics.eta ∧ |↑R2 (gp i j)| ≤ Numerics.eta ∧ |↑R3 (gp i j)| ≤ Numerics.eta
      refine ⟨?_, ?_, ?_⟩ <;>
        linarith only [(pen i hi j hj).1, abs_nonneg (R1 (gp i j)), abs_nonneg (R2 (gp i j)), abs_nonneg (R3 (gp i j))]
  have r1 : ‖R1‖ ≤ eps0 := quad_norm (c := Numerics.wide1) hν hx hy ((aW.mul (an 0)).add ((An.const _).mul (an 4)))
    evens.1 (fun i hi j hj => (res i hi j hj).1) f6.1 f6.2.1
  have r2 : ‖R2‖ ≤ eps0 := quad_norm (c := Numerics.wide2) hν hx hy ((aW.mul (an 1)).add ((An.const _).mul (an 5)))
    evens.2.1 (fun i hi j hj => (res i hi j hj).2.1) f6.1 f6.2.2.1
  have r3 : ‖R3‖ ≤ eps0 := quad_norm (c := Numerics.wide3) hν hx hy (((aW.mul (an 2)).add ((an 0).mul (((An.const _).mul
    ((((An.const _).mul ((an 0).mul (an 2))).sub (an 1).sq).sub (an 3).sq)).sub (An.const _)))).add ((An.const _).mul (an 6)))
    evens.2.2.1 (fun i hi j hj => (res i hi j hj).2.2) f6.1 f6.2.2.2
  have qv : |I VV - grid / ((nx * ny : ℕ) : ℝ)| ≤ Numerics.wideV / decay := by
    rw [tot, sum_congr rfl fun i hi => sum_congr rfl fun j hj => (pen i (mem_range.1 hi) j (mem_range.1 hj)).2]
    --> ⊢ |I VV - (∑ i ∈ range nx, ∑ j ∈ range ny, ↑VV (gp i j)) / ↑(nx * ny)| ≤ Numerics.wideV / decay
    exact quad (c := Numerics.wideV) hν hx hy (aW.mul ((an 1).sq.sub ((an 0).mul (an 2)))) evens.2.2.2
  clear pen res tot f5
  obtain ⟨s, s0, hs⟩ : ∃ s, 0 ≤ s ∧ amp = s * π * π := ⟨amp / π / π, by positivity, by field_simp⟩
  have s1 : s ≤ s * π := le_mul_of_one_le_right s0 (by linarith only [two_le_pi])
  have s2 : s * π ≤ amp := hs ▸ le_mul_of_one_le_right (s0.trans s1) (by linarith only [two_le_pi])
  have s3 : amp / π = s * π := by rw [hs]; /-> ⊢ s * π * π / π = s * π -/ field_simp
  have W : Wf (Vf hgt) g mu (C amp * Z 0) = WW := by rw [Wf, WW, kap, map_mul, map_pow]; /-> ⊢ Vf hgt + C g * (C amp * Z 0) ^ 2 - C mu = Vf hgt + C g * C amp ^ 2 * Z 0 ^ 2 - C mu -/ ring
  have sc : ∀ {c R f}, 0 ≤ c → c ≤ amp → ‖R‖ ≤ eps0 → f = C c * R → ‖f‖ ≤ eps := fun a b c e =>
    e ▸ (((Bd.C' a).mono b).nmul c).trans (le_max_left _ _)
  have lC : ∀ c f, lap (C c * f) = C c * lap f := fun c f => by simp [lap, mul_add]
  have dC : ∀ c f, d 0 (C c * f) = C c * d 0 f := fun c f => by simp
  obtain ⟨l1, l2, l3⟩ := laps
  --> l1 : lap (Z 0) = C (-four) * Z 4;  l2 : lap (Z 1) + C (2 * π) * d 0 (Z 0) = C (-four) * Z 5
  --> l3 : lap (Z 2) + C (2 * π) * (d 0 (Z 1) + sw (d 0 (Z 1))) = C (-four) * Z 6
  simp only [map_neg, map_mul, map_ofNat] at l1 l2 l3
  --> l1 : lap (Z 0) = -C four * Z 4;  l2 : lap (Z 1) + 2 * C π * d 0 (Z 0) = -C four * Z 5
  --> l3 : lap (Z 2) + 2 * C π * (d 0 (Z 1) + sw (d 0 (Z 1))) = -C four * Z 6
  have p11 := fun b => parseval (N + 1) (π / 2) (co 1) b (.inr fun l => co1_zero l 0 (.inl rfl))
  --> p11 : ∀ (b : ℕ → ℕ → ℝ), I (Ser (N + 1) (π / 2) 0 (co 1) * Ser (N + 1) (π / 2) 0 b) = ∑ l ∈ range (N + 1), ∑ k ∈ range (N + 1), wt k * wt l * co 1 k l * b k l
  have pe : ∀ f e, I (Ser (N + 1) 0 0 (co f) * Ser (N + 1) 0 0 (co e)) = Numerics.overlap f e :=
    fun f e => parseval _ _ _ _ (.inl rfl)
  refine enclose (V := Vf hgt) (p := C amp * Z 0) (u := C (s * π) * Z 1) (w := C s * Z 2) (g := g) (Vm := Vm) (μ := mu)
    (l := lam) (G := Gx) (m := amp * least) (M := Mx) (ε := eps) (Λ := value) (δ := aliasing)
    (hh ▸ Vf_pot) (by rw [g, hc]) hg (Vf_an 1 _).bd (mul_mem (TP.algebraMap_mem _) (Ser_TP _ _ _ _)) ?_ ?_ (mul_pos t0 hm)
    (fun r => mul_le_mul_of_nonneg_left (Z0 ▸ positive (c := co 0) f3.1 f3.2.1 f3.2.2 f4 r : least ≤ Z 0 r) t0.le)
    ((Bd.C' t0.le).mul ((bd 0).mono (le_max_left _ _)))
    (((Bd.C' (s0.trans s1)).mono s2).mul ((bd 1).mono (le_max_of_le_right (le_max_left _ _))))
    (((Bd.C' s0).mono (s1.trans s2)).mul ((bd 2).mono (le_max_of_le_right (le_max_right _ _))))
    ?_ (sc t0.le le_rfl r1 ?_) (sc (s0.trans s1) s2 r2 ?_) (sc s0 (s1.trans s2) r3 ?_) ?_ f7.1 f7.2.1 f7.2.2 ?_ f8.1 f8.2
  --> ⊢ I ((C amp * Z 0) ^ 2) = 1
  · rw [mul_pow, ← map_pow, I_Cmul, sq (Z 0), Z0, pe]; /-> ⊢ amp ^ 2 * Numerics.overlap 0 0 = 1 -/ exact t1
  --> ⊢ sw (C amp * Z 0) = C amp * Z 0
  · rw [map_mul, sw_C, Z0, Ser_sw, Ser_congr (b := co 0) fun k l => by simp only [co, ca, if_true, max_comm k, min_comm k]]
  --> ⊢ Bd (Wf (Vf hgt) g mu (C amp * Z 0)) Gx
  · rw [W]; /-> ⊢ Bd WW Gx -/ exact ((Vf_an 1 _).bd.add ((Bd.C _).mul (bd 0).sq)).sub (Bd.C _)
  --> ⊢ Wf (Vf hgt) g mu (C amp * Z 0) * (C amp * Z 0) - lap (C amp * Z 0) = C amp * R1
  · rw [W, R1, lC, l1]; /-> ⊢ WW * (C amp * Z 0) - C amp * (-C four * Z 4) = C amp * (WW * Z 0 + C four * Z 4) -/ ring
  --> ⊢ Wf (Vf hgt) g mu (C amp * Z 0) * (C (s * π) * Z 1) - (lap (C (s * π) * Z 1) + 2 * d 0 (C amp * Z 0)) = C (s * π) * R2
  · rw [W, R2, lC, dC, hs]; simp only [map_mul]; /-> ⊢ WW * (C s * C π * Z 1) - (C s * C π * lap (Z 1) + 2 * (C s * C π * C π * d 0 (Z 0))) = C s * C π * (WW * Z 1 + C four * Z 5) -/ linear_combination (-(C s * C π)) * l2
  --> ⊢ resW (Wf (Vf hgt) g mu (C amp * Z 0)) g lam (C amp * Z 0) (C (s * π) * Z 1) (C s * Z 2) = C s * R3
  · rw [W, R3, resW, lC, dC, kap, hs, lam2, Z3]; simp only [map_mul, sw_C, map_pow, map_ofNat]; /-> ⊢ WW * (C s * Z 2) + C s * C π * C π * Z 0 * (C g * (2 * (C s * C π * C π * Z 0 * (C s * Z 2)) - (C s * C π * Z 1) ^ 2 - (C s * C π * sw (Z 1)) ^ 2) - 2 * C lam) - (C s * lap (Z 2) + 2 * (C s * C π * d 0 (Z 1) + C s * C π * sw (d 0 (Z 1)))) = C s * (WW * Z 2 + Z 0 * (C g * (C s * C π * C π) ^ 2 * (2 * (Z 0 * Z 2) - Z 1 ^ 2 - sw (Z 1) ^ 2) - 2 * C π ^ 2 * C lam) + C four * Z 6) -/ linear_combination (-C s) * l3
  --> ⊢ |I ((C (s * π) * Z 1) ^ 2) - I (C s * Z 2 * (C amp * Z 0))| ≤ eps
  · refine le_of_eq_of_le (congrArg _ ?_) (le_max_right _ _)
    --> ⊢ … = (amp / π) ^ 2 * (Numerics.overlap 1 1 - Numerics.overlap 2 0)
    rw [mul_pow, ← map_pow, I_Cmul, mul_mul_mul_comm, ← map_mul, I_Cmul, sq (Z 1), Z1, p11, Z2, Z0, pe, s3, hs]
    --> ⊢ (s * π) ^ 2 * ∑ l ∈ range (N + 1), ∑ k ∈ range (N + 1), wt k * wt l * co 1 k l * co 1 k l - s * (s * π * π) * Numerics.overlap 2 0 = (s * π) ^ 2 * …
    simp only [Numerics.overlap, wt_eq]; /-> ⊢ … - s * (s * π * π) * ∑ l ∈ range (N + 1), ∑ k ∈ range (N + 1), wt k * wt l * co 2 k l * co 0 k l = (s * π) ^ 2 * (∑ l ∈ range (N + 1), ∑ k ∈ range (N + 1), wt k * wt l * co 1 k l * co 1 k l - ∑ l ∈ range (N + 1), ∑ k ∈ range (N + 1), wt k * wt l * co 2 k l * co 0 k l) -/ ring
  --> ⊢ |Fq (Wf (Vf hgt) g mu (C amp * Z 0)) (C amp * Z 0) (C (s * π) * Z 1) - I (C s * Z 2 * (Wf (Vf hgt) g mu (C amp * Z 0) * (C amp * Z 0) - lap (C amp * Z 0))) - value| ≤ aliasing
  · have a : lap (Z 1) + C (4 * π) * d 0 (Z 0) = C (-four) * Ser (N + 1) (π / 2) 0 fun k l => co 5 k l - k * co 0 k l := by
      simp only [Z0, Z1, Ser_lap, Ser_d0, zero_add, Ser_C, Ser_add]
      --> ⊢ (Ser (N + 1) (π / 2) 0 fun k l => -(4 * π ^ 2) * (↑k ^ 2 + ↑l ^ 2) * co 1 k l + 4 * π * (2 * π * ↑k * co 0 k l)) = Ser (N + 1) (π / 2) 0 fun k l => -four * (co 5 k l - ↑k * co 0 k l)
      refine Ser_congr fun k l => ?_; simp only [co5, four]; push_cast; /-> k l : ℕ  ⊢ … = -(4 * π ^ 2) * ((↑k * ↑k + ↑l * ↑l) * co 1 k l - ↑k * co 0 k l - ↑k * co 0 k l) -/ ring
    have b := p11 fun k l => co 5 k l - k * co 0 k l
    --> b : I (Ser (N + 1) (π / 2) 0 (co 1) * Ser (N + 1) (π / 2) 0 fun k l => co 5 k l - ↑k * co 0 k l) = ∑ l ∈ range (N + 1), ∑ k ∈ range (N + 1), wt k * wt l * co 1 k l * (co 5 k l - ↑k * co 0 k l)
    have c := pe 2 4
    --> c : I (Ser (N + 1) 0 0 (co 2) * Ser (N + 1) 0 0 (co 4)) = Numerics.overlap 2 4
    rw [← Z1] at b; rw [← Z2, ← Z4] at c
    --> b : I (Z 1 * Ser (N + 1) (π / 2) 0 fun k l => co 5 k l - ↑k * co 0 k l) = ∑ l ∈ range (N + 1), ∑ k ∈ range (N + 1), wt k * wt l * co 1 k l * (co 5 k l - ↑k * co 0 k l)
    --> c : I (Z 2 * Z 4) = Numerics.overlap 2 4
    generalize (Ser (N + 1) (π / 2) 0 fun k l => co 5 k l - k * co 0 k l) = T at a b
    --> T : A;  a : lap (Z 1) + C (4 * π) * d 0 (Z 0) = C (-four) * T
    --> b : I (Z 1 * T) = ∑ l ∈ range (N + 1), ∑ k ∈ range (N + 1), wt k * wt l * co 1 k l * (co 5 k l - ↑k * co 0 k l)
    rw [W, Fq, add_sub_assoc, ← I_sub, I_div (g := C ((s * π) ^ 2) * (VV + C four * (Z 1 * T - Z 2 * Z 4))) 0 0 (by
      --> ⊢ WW * (C (s * π) * Z 1) ^ 2 - C (s * π) * Z 1 * lap (C (s * π) * Z 1) - C 4 * (C (s * π) * Z 1 * d 0 (C amp * Z 0)) - C s * Z 2 * (WW * (C amp * Z 0) - lap (C amp * Z 0)) = C ((s * π) ^ 2) * (VV + C four * (Z 1 * T - Z 2 * Z 4)) + d 0 0 + d 1 0
      rw [lC, lC, dC, l1, VV, hs, d_zero, d_zero]; simp only [map_mul, map_pow, map_neg, map_ofNat] at a ⊢
      --> a : lap (Z 1) + 4 * C π * d 0 (Z 0) = -C four * T
      --> ⊢ WW * (C s * C π * Z 1) ^ 2 - C s * C π * Z 1 * (C s * C π * lap (Z 1)) - 4 * (C s * C π * Z 1 * (C s * C π * C π * d 0 (Z 0))) - C s * Z 2 * (WW * (C s * C π * C π * Z 0) - C s * C π * C π * (-C four * Z 4)) = (C s * C π) ^ 2 * (WW * (Z 1 ^ 2 - Z 0 * Z 2) + C four * (Z 1 * T - Z 2 * Z 4)) + 0 + 0
      linear_combination (-(C s * C π) ^ 2 * Z 1) * a), I_Cmul, I_add, I_Cmul, I_sub, value, aliasing, wt_eq, ← b, ← c, s3]
    --> ⊢ |1 + (s * π) ^ 2 * (I VV + four * (I (Z 1 * T) - I (Z 2 * Z 4))) - (1 + (s * π) ^ 2 * (grid / ↑(nx * ny) + four * (I (Z 1 * T) - I (Z 2 * Z 4))))| ≤ (s * π) ^ 2 * (Numerics.wideV / decay)
    refine le_of_eq_of_le ?_ (mul_le_mul_of_nonneg_left qv (sq_nonneg _))
    --> ⊢ … = (s * π) ^ 2 * |I VV - grid / ↑(nx * ny)|
    rw [← abs_sq (s * π), ← abs_mul, abs_sq]; refine congrArg _ ?_; /-> ⊢ … = (s * π) ^ 2 * (I VV - grid / ↑(nx * ny)) -/ ring

end GP
end

theorem main : Facts → Claim (0.8537583949749103579572432537192817836936429153533741422282430716459504267989711655218263598892476769117244829889873331533287985476334811934585708888934982210622724785474740987777489996845488231076881184935636060409424340827246265145853662546527906010689788184778968012731132545784581437216976548096801092448894000108957038455750425861295744854304360051302081012275584366931617181808553390489487175452602299033956051129392161763549513564635403609702428684302184267490996775761084105099211981054192609364368390173462028069172577183588567671487381846902334629711927307562288514521660397981581768230085871667340278670649238452323768758407185928682916156935708311852649597937445885696065865304451223636134320046633819935968513018486650028244889266174786346374632602081475156702339632288794473208337298123889446410909054284633490029433535051746428417898789734888278238744054317563627850667719712180792628317460396260792029401556760892072647855163166572141690191412201315525387005718912593951892233311358859795227366514249573583463278008539305700486178019885427146566671797052597703846426470383308744164859520055452915254169079739496858640374767690295282535333832459672254828238631364340613333547282340831097371999963142130917698973277752382361595218275108620030587813024409925606104239214939102437638847436371165934603780523862444848768933819938314566422956046218665991240623778245104176705462918336756866724340673440190451310879657314353948791333573830731684521294810267418550501339396443061051925132055637983832245764521088292996749568307224508229467899122158866746264632699526195290375313869336897674472406348544406265733167026950099381114611663485414418922036248825014762554429475465286269497243555946060260982145997492607212415034439138701712181139689233057988479851028742403333093102160046266272346063265435297718693776685894393709283834557358168439089230843359988961894585259833466383679324386386224010492571491729749272505545942529081240141695873418087912617207386042120332724327008654544936907784029384657731178095221506172447936485303375542765578250802790497871464761626406093738800436828405986695202430109907972783035728600142479792278624611895715813998169129216706000186505804783434750185531601108092691764758063731653851010162146944329550250327024440709492966219612295772905127207094538435343656356572102103630909127607494167526652138886033319386566872592167480830728472701723685896056881080391961491174358797071434384846194474922726564061283996129) ∧ ¬Claim (0.8537583949749103579572432537192817836936429153533741422282430716459504267989711655218263598892476769117244829889873331533287985476334811934585708888934982210622724785474740987777489996845488231076881184935636060409424340827246265145853662546527906010689788184778968012731132545784581437216976548096801092448894000108957038455750425861295744854304360051302081012275584366931617181808553390489487175452602299033956051129392161763549513564635403609702428684302184267490996775761084105099211981054192609364368390173462028069172577183588567671487381846902334629711927307562288514521660397981581768230085871667340278670649238452323768758407185928682916156935708311852649597937445885696065865304451223636134320046633819935968513018486650028244889266174786346374632602081475156702339632288794473208337298123889446410909054284633490029433535051746428417898789734888278238744054317563627850667719712180792628317460396260792029401556760892072647855163166572141690191412201315525387005718912593951892233311358859795227366514249573583463278008539305700486178019885427146566671797052597703846426470383308744164859520055452915254169079739496858640374767690295282535333832459672254828238631364340613333547282340831097371999963142130917698973277752382361595218275108620030587813024409925606104239214939102437638847436371165934603780523862444848768933819938314566422956046218665991240623778245104176705462918336756866724340673440190451310879657314353948791333573830731684521294810267418550501339396443061051925132055637983832245764521088292996749568307224508229467899122158866746264632699526195290375313869336897674472406348544406265733167026950099381114611663485414418922036248825014762554429475465286269497243555946060260982145997492607212415034439138701712181139689233057988479851028742403333093102160046266272346063265435297718693776685894393709283834557358168439089230843359988961894585259833466383679324386386224010492571491729749272505545942529081240141695873418087912617207386042120332724327008654544936907784029384657731178095221506172447936485303375542765578250802790497871464761626406093738800436828405986695202430109907972783035728600142479792278624611895715813998169129216706000186505804783434750185531601108092691764758063731653851010162146944329550250327024440709492966219612295772905127207094538435343656356572102103630909127607494167526652138886033319386566872592167480830728472701723685896056881080391961491174358797071434384846194474922726564061283996363) :=
  fun ⟨f0, f1, f2, f3, f4, f5, f6, f7, f8, _⟩ =>
    GP.final (by norm_num [Numerics.hgt, height]) (by norm_num [Numerics.cpl, coupling]) (GP.total_eq f0) f1 f2 f3 f4 f5 f6 f7 f8
```
